# Entropy of acyclic orientations of the king's graph: bounds proved in Lean

## Problem

In the king's graph on an L by L board, two squares are joined by a bond if they share a side or a corner. Let N(L) be the number of ways to give each bond a direction so that there is no directed cycle. The number is the entropy per square: the limit of log N(L) / L², with the natural logarithm.

## Result

The exact value is between 1.747595098 and 1.747595997341. The gap is 5.1e-7 of its size. The lower bound is probabilistic: some of the numerical facts use random numbers, and the proof shows that the chance of a false bound passing is at most 10⁻⁹.

## The claim in Lean 4

```lean
import Mathlib

namespace Problem

noncomputable section

abbrev Site := ℤ × ℤ

def square (L : ℕ) : Finset Site := Finset.Ico (0 : ℤ) L ×ˢ Finset.Ico (0 : ℤ) L

def steps : Finset Site := {(1, 0), (0, 1), (1, 1), (1, -1)}

/-- `fromRel` makes the relation symmetric. -/
def grid (L : ℕ) : SimpleGraph (square L) := SimpleGraph.fromRel fun x y => y.val - x.val ∈ steps

/-- `arrow x y` says that the bond between `x` and `y` points to `y`. -/
def count (L : ℕ) : ℕ :=
  Nat.card {arrow : square L → square L → Prop //
    (∀ x y, (grid L).Adj x y ↔ arrow x y ∨ arrow y x) ∧ ∀ x, ¬Relation.TransGen arrow x x}

end

end Problem

noncomputable def value : ℝ :=
  Filter.limsup (fun L : ℕ => Real.log (Problem.count L) / (L : ℝ) ^ 2) Filter.atTop

def Lower (b : ℝ) : Prop := b ≤ value

def Upper (b : ℝ) : Prop := value ≤ b
```

## Numerical facts for the lower bound

The proof assumes some finite numerical facts, as the proposition `Facts`, with their definitions in the namespace `Numerics`. They were checked in ball arithmetic by a generated program, which isn't shown.

Some assertions are random. `Passes d` says that those hold for a draw `d` of independent uniform numbers, whose law is `Chance.law`. Of them, `Facts` says only that they hold with probability above 10⁻⁹.

## Proof for the lower bound

Comments that start with `-->` or `/->` are Lean's own output: what is new in the first goal and its hypotheses before the next tactic, apart from very long entries. In them, … is a subterm that hasn't changed since that goal or hypothesis was last shown.

```lean
section -- Low.Cycle

/-! A fractional moment of a product round a cycle, or a torus, is at most the growth rate along paths. -/
namespace Low
open Finset Filter
open scoped BigOperators

variable {Ω : Type} [Fintype Ω] [Nonempty Ω] {K : Ω → Ω → ℝ} {ρ C : ℝ}

noncomputable def walk (K : Ω → Ω → ℝ) : ℕ → Ω → ℝ
  | 0, _ => 1
  | n + 1, x => 𝔼 y, K x y * walk K n y

def path (K : Ω → Ω → ℝ) {n : ℕ} (s : Fin (n + 1) → Ω) : ℝ := ∏ i : Fin n, K (s i.castSucc) (s i.succ)

omit [Nonempty Ω] in
theorem expect_cons {n : ℕ} (f : (Fin (n + 1) → Ω) → ℝ) : 𝔼 s, f s = 𝔼 x, 𝔼 s, f (Fin.cons x s) := by
  rw [← expect_product', univ_product_univ]
  --> ⊢ 𝔼 s, f s = 𝔼 i, f (Fin.cons i.1 i.2)
  exact (Fintype.expect_equiv (Fin.consEquiv fun _ => Ω) _ _ fun _ => rfl).symm

omit [Nonempty Ω] in
theorem expect_path (K : Ω → Ω → ℝ) (n : ℕ) : 𝔼 s : Fin (n + 1) → Ω, path K s = 𝔼 x, walk K n x := by
  rw [expect_cons]
  --> ⊢ 𝔼 x, 𝔼 s, path K (Fin.cons x s) = 𝔼 x, walk K n x
  congr! 1 with x -
  --> x : Ω  ⊢ 𝔼 s, path K (Fin.cons x s) = walk K n x
  induction n generalizing x with
  --> ⊢ 𝔼 s, path K (Fin.cons x s) = walk K 0 x
  | zero => simp [path, walk]
  | succ n ih =>
    --> ih : ∀ (x : Ω), 𝔼 s, path K (Fin.cons x s) = walk K n x
    --> ⊢ 𝔼 s, path K (Fin.cons x s) = walk K (n + 1) x
    rw [expect_cons, walk]
    --> ⊢ 𝔼 x_1, 𝔼 s, path K (Fin.cons x (Fin.cons x_1 s)) = 𝔼 y, K x y * walk K n y
    congr! 1 with y
    --> y : Ω;  a✝ : y ∈ univ  ⊢ 𝔼 s, path K (Fin.cons x (Fin.cons y s)) = K x y * walk K n y
    rw [← ih, mul_expect]
    --> ⊢ 𝔼 s, path K (Fin.cons x (Fin.cons y s)) = 𝔼 i, K x y * path K (Fin.cons y i)
    simp [path, Fin.prod_univ_succ]

omit [Nonempty Ω] in
theorem walk_nonneg (hK : ∀ x y, 0 ≤ K x y) : ∀ n x, 0 ≤ walk K n x
  | 0, _ => zero_le_one
  | n + 1, _ => expect_nonneg fun _ _ => mul_nonneg (hK ..) (walk_nonneg hK n _)

theorem cycle_of_sub (hK : ∀ x y, 0 ≤ K x y) (hρ : 0 ≤ ρ) (h : ∀ x, 𝔼 y, K x y ≤ ρ) (k : ℕ) :
    𝔼 s : Fin (k + 1) → Ω, (∏ i, K (s i) (s (i + 1))) ^ (k / (k + 1) : ℝ) ≤ ρ ^ k := by
  have w n x : walk K n x ≤ ρ ^ n := by
    induction n generalizing x with
    --> ⊢ walk K 0 x ≤ ρ ^ 0
    | zero => simp [walk]
    | succ n ih =>
      --> ih : ∀ (x : Ω), walk K n x ≤ ρ ^ n  ⊢ walk K (n + 1) x ≤ ρ ^ (n + 1)
      grw [walk, expect_le_expect fun y _ => mul_le_mul_of_nonneg_left (ih y) (hK x y), ← expect_mul, h, pow_succ']
  have p0 (s : Fin (k + 1) → Ω) : 0 ≤ path K s := prod_nonneg fun _ _ => hK ..
  have am (s : Fin (k + 1) → Ω) : (∏ i, K (s i) (s (i + 1))) ^ (k / (k + 1) : ℝ) ≤
      ∑ j, (k + 1 : ℝ)⁻¹ * path K fun i => s (j + i) := by
    refine le_trans (le_of_eq ?_) (Real.geom_mean_le_arith_mean_weighted _ _ _ (fun _ _ => by positivity)
      (by simp; field_simp) fun _ _ => p0 _)
    --> ⊢ (∏ i, K (s i) (s (i + 1))) ^ (↑k / (↑k + 1)) = ∏ i, (path K fun i_1 => s (i + i_1)) ^ (↑k + 1)⁻¹
    rw [Real.finsetProd_rpow _ _ fun _ _ => p0 _, div_eq_mul_inv, Real.rpow_natCast_mul (prod_nonneg fun _ _ => hK ..)]
    --> ⊢ ((∏ i, K (s i) (s (i + 1))) ^ k) ^ (↑k + 1)⁻¹ = (∏ i, path K fun i_1 => s (i + i_1)) ^ (↑k + 1)⁻¹
    congr 1
    --> ⊢ (∏ i, K (s i) (s (i + 1))) ^ k = ∏ i, path K fun i_1 => s (i + i_1)
    simp only [path]
    --> ⊢ (∏ i, K (s i) (s (i + 1))) ^ k = ∏ i, ∏ x, K (s (i + x.castSucc)) (s (i + x.succ))
    rw [Finset.prod_comm, ← Fin.prod_const]
    --> ⊢ ∏ _i, ∏ i, K (s i) (s (i + 1)) = ∏ y, ∏ x, K (s (x + y.castSucc)) (s (x + y.succ))
    refine prod_congr rfl fun i _ => (Fintype.prod_equiv (Equiv.addRight i.castSucc) _ _ fun j => ?_).symm
    --> i : Fin k;  x✝ : i ∈ univ;  j : Fin (k + 1)
    --> ⊢ K (s (j + i.castSucc)) (s (j + i.succ)) = K (s ((Equiv.addRight i.castSucc) j)) (s ((Equiv.addRight i.castSucc) j + 1))
    simp [add_assoc]
  have e (j : Fin (k + 1)) : 𝔼 s : Fin (k + 1) → Ω, path K (fun i => s (j + i)) ≤ ρ ^ k := by
    rw [Fintype.expect_equiv ((Equiv.addLeft j).symm.arrowCongr (.refl Ω)) (fun s => path K fun i => s (j + i))
      (path K) fun _ => rfl, expect_path]
    --> ⊢ 𝔼 x, walk K k x ≤ ρ ^ k
    exact expect_le univ_nonempty fun _ _ => w ..
  grw [expect_le_expect fun s _ => am s, expect_sum_comm]
  --> ⊢ (∑ j, 𝔼 i, (↑k + 1)⁻¹ * path K fun i_1 => i (j + i_1)) ≤ ρ ^ k
  simp only [← mul_expect, ← mul_sum]
  --> ⊢ ((↑k + 1)⁻¹ * ∑ i, 𝔼 i_1, path K fun i_2 => i_1 (i + i_2)) ≤ ρ ^ k
  grw [sum_le_sum fun j _ => e j]
  --> ⊢ (↑k + 1)⁻¹ * ∑ i, ρ ^ k ≤ ρ ^ k
  simp [Nat.cast_add_one_ne_zero]

theorem cycle (hK : ∀ x y, 0 ≤ K x y) (hρ : 0 ≤ ρ) (h : ∀ n, 𝔼 s : Fin (n + 1) → Ω, path K s ≤ C * ρ ^ n) (k : ℕ) :
    𝔼 s : Fin (k + 1) → Ω, (∏ i, K (s i) (s (i + 1))) ^ (k / (k + 1) : ℝ) ≤ ρ ^ k := by
  refine ge_of_tendsto (((continuous_pow k).tendsto ρ).mono_left (nhdsWithin_le_nhds (s := .Ioi ρ)))
    (eventually_nhdsWithin_of_forall fun r (hr : ρ < r) => ?_)
  --> r : ℝ;  hr : ρ < r  ⊢ 𝔼 s, (∏ i, K (s i) (s (i + 1))) ^ (↑k / (↑k + 1)) ≤ r ^ k
  have r0 : 0 < r := hρ.trans_lt hr
  have w0 := walk_nonneg hK
  --> w0 : ∀ (n : ℕ) (x : Ω), 0 ≤ walk K n x
  obtain ⟨n, hn, n0⟩ := ((((tendsto_pow_atTop_nhds_zero_of_lt_one (div_nonneg hρ r0.le) ((div_lt_one r0).2 hr)).const_mul
    (Fintype.card Ω * C)).eventually_le_const (u := 1) (by simp)).and (eventually_gt_atTop 0)).exists
  --> n : ℕ;  hn : ↑(Fintype.card Ω) * C * (ρ / r) ^ n ≤ 1;  n0 : 0 < n
  have small x : walk K n x / r ^ n ≤ 1 := by
    grw [← hn, single_le_sum (fun y _ => w0 n y) (mem_univ x), ← Fintype.card_mul_expect, ← expect_path, h]
    --> ⊢ ↑(Fintype.card Ω) * (C * ρ ^ n) / r ^ n ≤ ↑(Fintype.card Ω) * C * (ρ / r) ^ n
    exact le_of_eq (by ring)
  let v x := ∑ i ∈ range n, walk K i x / r ^ i
  have v0 x : 0 < v x := sum_pos' (fun i _ => div_nonneg (w0 ..) (by positivity)) ⟨0, by simpa [walk]⟩
  refine le_trans (le_of_eq ?_) (cycle_of_sub (K := fun x y => K x y * v y / v x)
    (fun x y => div_nonneg (mul_nonneg (hK ..) (v0 _).le) (v0 _).le) r0.le (fun x => ?_) k)
  --> ⊢ … = 𝔼 s, (∏ i, K (s i) (s (i + 1)) * v (s (i + 1)) / v (s i)) ^ (↑k / (↑k + 1))
  · congr! 2 with s
    --> s : Fin (k + 1) → Ω;  a✝ : s ∈ univ
    --> ⊢ ∏ i, K (s i) (s (i + 1)) = ∏ i, K (s i) (s (i + 1)) * v (s (i + 1)) / v (s i)
    rw [prod_div_distrib, prod_mul_distrib, ← Equiv.prod_comp (Equiv.addRight 1) fun i => v (s i)]
    --> ⊢ ∏ i, K (s i) (s (i + 1)) = ((∏ x, K (s x) (s (x + 1))) * ∏ x, v (s (x + 1))) / ∏ i, v (s ((Equiv.addRight 1) i))
    exact (mul_div_cancel_right₀ _ (prod_pos fun _ _ => v0 _).ne').symm
  --> x : Ω  ⊢ 𝔼 y, K x y * v y / v x ≤ r
  · have e := (sum_range_succ' (fun i => walk K i x / r ^ i) n).symm.trans (sum_range_succ ..)
    --> e : ∑ k ∈ range n, walk K (k + 1) x / r ^ (k + 1) + walk K 0 x / r ^ 0 = ∑ x_1 ∈ range n, walk K x_1 x / r ^ x_1 + walk K n x / r ^ n
    have : ∑ i ∈ range n, walk K (i + 1) x / r ^ (i + 1) ≤ v x := by rw [walk, pow_zero] at e; /-> e : ∑ k ∈ range n, walk K (k + 1) x / r ^ (k + 1) + 1 / 1 = ∑ x_1 ∈ range n, walk K x_1 x / r ^ x_1 + walk K n x / r ^ n -/ linarith [small x]
    rw [← expect_div, div_le_iff₀ (v0 x)]
    --> ⊢ 𝔼 i, K x i * v i ≤ r * v x
    grw [← this]
    --> ⊢ 𝔼 i, K x i * v i ≤ r * ∑ i ∈ range n, walk K (i + 1) x / r ^ (i + 1)
    simp only [v, mul_sum, expect_sum_comm, walk, ← mul_div_assoc, ← expect_div]
    --> ⊢ ∑ x_1 ∈ range n, (𝔼 i, K x i * walk K x_1 i) / r ^ x_1 ≤ ∑ x_1 ∈ range n, (r * 𝔼 y, K x y * walk K x_1 y) / r ^ (x_1 + 1)
    exact sum_le_sum fun i _ => le_of_eq (by field_simp; /-> i : ℕ;  x✝ : i ∈ range n  ⊢ (𝔼 i_1, K x i_1 * walk K i i_1) * r ^ (i + 1) = (𝔼 i_1, K x i_1 * walk K i i_1) * r ^ i * r -/ ring)

theorem torus {K : Ω → Ω → Ω → Ω → ℝ} {β : ℝ} (hK : ∀ p q r s, 0 ≤ K p q r s)
    (h : ∀ a b : ℕ, 𝔼 s : Fin (a + 1) → Fin (b + 1) → Ω, ∏ j : Fin a, ∏ i : Fin b,
      K (s j.castSucc i.castSucc) (s j.castSucc i.succ) (s j.succ i.castSucc) (s j.succ i.succ) ≤
        Real.exp (C * (a + b + 1) + β * a * b)) (k : ℕ) :
    𝔼 s : Fin (k + 1) → Fin (k + 1) → Ω, (∏ j, ∏ i, K (s j i) (s j (i + 1)) (s (j + 1) i) (s (j + 1) (i + 1))) ^
      ((k / (k + 1) : ℝ) ^ 2) ≤ Real.exp (β * k ^ 2) := by
  have p0 {ι : Type} [Fintype ι] (p q r s : ι → Ω) : 0 ≤ ∏ i, K (p i) (q i) (r i) (s i) := prod_nonneg fun _ _ => hK ..
  have cyl b := cycle (K := fun p q : Fin (b + 1) → Ω => ∏ i : Fin b, K (p i.castSucc) (p i.succ) (q i.castSucc) (q i.succ))
    (C := Real.exp (C * (b + 1))) (fun _ _ => p0 ..) (Real.exp_nonneg (C + β * b))
    (fun a => (h a b).trans_eq (by rw [← Real.exp_nat_mul, ← Real.exp_add]; ring_nf)) k
  --> cyl : ∀ (b : ℕ), 𝔼 s, (∏ i, ∏ i_1, K (s i i_1.castSucc) (s i i_1.succ) (s (i + 1) i_1.castSucc) (s (i + 1) i_1.succ)) ^ (↑k / (↑k + 1)) ≤ Real.exp (C + β * ↑b) ^ k
  refine le_of_eq_of_le ?_ ((cycle (K := fun p q : Fin (k + 1) → Ω => (∏ j, K (p j) (q j) (p (j + 1)) (q (j + 1))) ^ (k / (k + 1) : ℝ))
    (C := Real.exp (C * k)) (fun _ _ => Real.rpow_nonneg (p0 ..) _) (Real.exp_nonneg (β * k))
    (fun b => le_of_eq_of_le ?_ ((cyl b).trans_eq ?_)) k).trans_eq ?_)
  --> ⊢ … = 𝔼 s, (∏ i, (∏ j, K (s i j) (s (i + 1) j) (s i (j + 1)) (s (i + 1) (j + 1))) ^ (↑k / (↑k + 1))) ^ (↑k / (↑k + 1))
  · refine Fintype.expect_equiv (Equiv.piComm _) _ _ fun s => ?_
    --> s : Fin (k + 1) → Fin (k + 1) → Ω
    --> ⊢ … = (∏ i, (∏ j, K ((Equiv.piComm fun a b => Ω) s i j) ((Equiv.piComm fun a b => Ω) s (i + 1) j) ((Equiv.piComm fun a b => Ω) s i (j + 1)) ((Equiv.piComm fun a b => Ω) s (i + 1) (j + 1))) ^ (↑k / (↑k + 1))) ^ (↑k / (↑k + 1))
    rw [Real.finsetProd_rpow _ _ fun _ _ => p0 .., ← Real.rpow_mul (prod_nonneg fun _ _ => p0 ..), Finset.prod_comm, sq]
    --> ⊢ (∏ y, ∏ x, K (s x y) (s x (y + 1)) (s (x + 1) y) (s (x + 1) (y + 1))) ^ (↑k / (↑k + 1) * (↑k / (↑k + 1))) = (∏ i, ∏ i_1, K ((Equiv.piComm fun a b => Ω) s i i_1) ((Equiv.piComm fun a b => Ω) s (i + 1) i_1) ((Equiv.piComm fun a b => Ω) s i (i_1 + 1)) ((Equiv.piComm fun a b => Ω) s (i + 1) (i_1 + 1))) ^ (↑k / (↑k + 1) * (↑k / (↑k + 1)))
    rfl
  --> b : ℕ
  --> ⊢ 𝔼 s, path (fun p q => (∏ j, K (p j) (q j) (p (j + 1)) (q (j + 1))) ^ (↑k / (↑k + 1))) s = 𝔼 s, (∏ i, ∏ i_1, K (s i i_1.castSucc) (s i i_1.succ) (s (i + 1) i_1.castSucc) (s (i + 1) i_1.succ)) ^ (↑k / (↑k + 1))
  · refine Fintype.expect_equiv (Equiv.piComm _) _ _ fun s => ?_
    --> s : Fin (b + 1) → Fin (k + 1) → Ω
    --> ⊢ … = (∏ i, ∏ i_1, K ((Equiv.piComm fun a b => Ω) s i i_1.castSucc) ((Equiv.piComm fun a b => Ω) s i i_1.succ) ((Equiv.piComm fun a b => Ω) s (i + 1) i_1.castSucc) ((Equiv.piComm fun a b => Ω) s (i + 1) i_1.succ)) ^ (↑k / (↑k + 1))
    rw [path, Real.finsetProd_rpow _ _ fun _ _ => p0 .., Finset.prod_comm]
    --> ⊢ (∏ y, ∏ x, K (s x.castSucc y) (s x.succ y) (s x.castSucc (y + 1)) (s x.succ (y + 1))) ^ (↑k / (↑k + 1)) = …
    rfl
  --> b : ℕ  ⊢ Real.exp (C + β * ↑b) ^ k = Real.exp (C * ↑k) * Real.exp (β * ↑k) ^ b
  all_goals simp only [← Real.exp_nat_mul, ← Real.exp_add]; ring_nf

end Low

end

section -- AO.Base


/-! Foundations: `phi E r` counts the acyclic orientations of the graph `E / r`,
as the regions that the hyperplanes `h x = h y`, `(x, y) ∈ E`, cut in the flat of `r`. -/

namespace AO

open Finset

section General

variable {V W : Type} [DecidableEq V] [DecidableEq W]
variable {E E' : Finset (V × V)} {r r' : Setoid V} {u v x y : V}

/-! ### Joining classes -/

/-- Merge the classes of `u` and `v`. -/
@[reducible] def join (r : Setoid V) (u v : V) : Setoid V where
  r x y := r x y ∨ (r x u ∧ r v y) ∨ (r x v ∧ r u y)
  iseqv := by
    --> ⊢ Equivalence fun x y => r x y ∨ r x u ∧ r v y ∨ r x v ∧ r u y
    simp only [← Quotient.eq (r := r)]
    --> ⊢ Equivalence fun x y => ⟦x⟧ = ⟦y⟧ ∨ ⟦x⟧ = ⟦u⟧ ∧ ⟦v⟧ = ⟦y⟧ ∨ ⟦x⟧ = ⟦v⟧ ∧ ⟦u⟧ = ⟦y⟧
    constructor <;> grind

theorem join_iff : join r u v x y ↔ r x y ∨ (r x u ∧ r v y) ∨ (r x v ∧ r u y) := Iff.rfl

theorem join_of_rel (h : r x y) : join r u v x y := Or.inl h

theorem le_join (r : Setoid V) (u v : V) : r ≤ join r u v := fun _ _ h => Or.inl h

theorem join_rel (r : Setoid V) (u v : V) : join r u v u v := Or.inr (Or.inl ⟨r.refl' _, r.refl' _⟩)

theorem join_le_iff : join r u v ≤ r' ↔ r ≤ r' ∧ r' u v := by
  refine ⟨fun h => ⟨(le_join r u v).trans h, h (join_rel r u v)⟩, ?_⟩
  --> ⊢ r ≤ r' ∧ r' u v → join r u v ≤ r'
  rintro ⟨h, huv⟩ x y (a | ⟨a, b⟩ | ⟨a, b⟩)
  --> h : r ≤ r';  huv : r' u v;  x y : V;  a : r x y  ⊢ r' x y
  · exact h a
  --> h : r ≤ r';  huv : r' u v;  x y : V;  a : r x u;  b : r v y  ⊢ r' x y
  · exact r'.trans' (h a) (r'.trans' huv (h b))
  --> h : r ≤ r';  huv : r' u v;  x y : V;  a : r x v;  b : r u y  ⊢ r' x y
  · exact r'.trans' (h a) (r'.trans' (r'.symm' huv) (h b))

theorem join_comm (r : Setoid V) (u v : V) : join r u v = join r v u :=
  eq_of_forall_ge_iff fun s => by rw [join_le_iff, join_le_iff, s.comm']

theorem join_join_comm (r : Setoid V) (u v x y : V) :
    join (join r u v) x y = join (join r x y) u v :=
  eq_of_forall_ge_iff fun s => by simp only [join_le_iff]; /-> ⊢ (r ≤ s ∧ s u v) ∧ s x y ↔ (r ≤ s ∧ s x y) ∧ s u v -/ tauto

theorem join_eq_self (h : r u v) : join r u v = r :=
  le_antisymm (join_le_iff.2 ⟨le_rfl, h⟩) (le_join r u v)

theorem join_mono (h : r ≤ r') (u v : V) : join r u v ≤ join r' u v :=
  join_le_iff.2 ⟨h.trans (le_join ..), join_rel ..⟩

theorem join_congr (hu : r u x) (hv : r v y) : join r u v = join r x y := by
  ext a b
  --> a b : V  ⊢ (join r u v) a b ↔ (join r x y) a b
  rw [join_iff, join_iff]
  --> ⊢ r a b ∨ r a u ∧ r v b ∨ r a v ∧ r u b ↔ r a b ∨ r a x ∧ r y b ∨ r a y ∧ r x b
  simp only [← Quotient.eq (r := r)] at *
  --> hu : ⟦u⟧ = ⟦x⟧;  hv : ⟦v⟧ = ⟦y⟧
  --> ⊢ ⟦a⟧ = ⟦b⟧ ∨ ⟦a⟧ = ⟦u⟧ ∧ ⟦v⟧ = ⟦b⟧ ∨ ⟦a⟧ = ⟦v⟧ ∧ ⟦u⟧ = ⟦b⟧ ↔ ⟦a⟧ = ⟦b⟧ ∨ ⟦a⟧ = ⟦x⟧ ∧ ⟦y⟧ = ⟦b⟧ ∨ ⟦a⟧ = ⟦y⟧ ∧ ⟦x⟧ = ⟦b⟧
  grind

theorem comap_join (f : W → V) (r : Setoid V) (u v : W) :
    (join r (f u) (f v)).comap f = join (r.comap f) u v := rfl

@[simp] theorem bot_rel : (⊥ : Setoid V) x y ↔ x = y := Iff.rfl

/-- `r` joined with every pair of the list. -/
@[reducible] def joins (r : Setoid V) : List (V × V) → Setoid V
  | [] => r
  | e :: w => join (joins r w) e.1 e.2

theorem joins_le_iff {w : List (V × V)} : joins r w ≤ r' ↔ r ≤ r' ∧ ∀ e ∈ w, r' e.1 e.2 := by
  induction w with
  --> ⊢ joins r [] ≤ r' ↔ r ≤ r' ∧ ∀ e ∈ [], r' e.1 e.2
  | nil => simp [joins]
  --> e : V × V;  ih : joins r w ≤ r' ↔ r ≤ r' ∧ ∀ e ∈ w, r' e.1 e.2
  --> ⊢ joins r (e :: w) ≤ r' ↔ r ≤ r' ∧ ∀ e_1 ∈ e :: w, r' e_1.1 e_1.2
  | cons e w ih => rw [joins, join_le_iff, ih, List.forall_mem_cons]; /-> ⊢ (r ≤ r' ∧ ∀ e ∈ w, r' e.1 e.2) ∧ r' e.1 e.2 ↔ r ≤ r' ∧ r' e.1 e.2 ∧ ∀ x ∈ w, r' x.1 x.2 -/ tauto

theorem le_joins (r : Setoid V) (w : List (V × V)) : r ≤ joins r w := (joins_le_iff.1 le_rfl).1

theorem joins_rel {w : List (V × V)} {e : V × V} (h : e ∈ w) : joins r w e.1 e.2 :=
  (joins_le_iff.1 le_rfl).2 e h

/-! ### The count -/

/-- `h` is constant on classes. -/
def Flat (r : Setoid V) (h : V → ℝ) : Prop := ∀ x y, r x y → h x = h y

/-- The heights `h` increase along the edges in `A` and decrease along the other edges of `E`. -/
def Realizes (E A : Finset (V × V)) (h : V → ℝ) : Prop :=
  ∀ e ∈ E, (e ∈ A → h e.1 < h e.2) ∧ (e ∉ A → h e.2 < h e.1)

open Classical in
noncomputable def regions (E : Finset (V × V)) (P : (V → ℝ) → Prop) : Finset (Finset (V × V)) :=
  E.powerset.filter fun A => ∃ h, P h ∧ Realizes E A h

/-- The number of acyclic orientations of `E / r`. -/
noncomputable def phi (E : Finset (V × V)) (r : Setoid V) : ℕ := (regions E (Flat r)).card

/-- The endpoints of the edges. -/
def ends (E : Finset (V × V)) : Finset V := E.image Prod.fst ∪ E.image Prod.snd

/-- The classes of `x` and `y` are adjacent in `E / r`. -/
def Adj (E : Finset (V × V)) (r : Setoid V) (x y : V) : Prop :=
  ∃ e ∈ E, (r x e.1 ∧ r y e.2) ∨ (r x e.2 ∧ r y e.1)

theorem mem_regions {P : (V → ℝ) → Prop} {A : Finset (V × V)} :
    A ∈ regions E P ↔ A ⊆ E ∧ ∃ h, P h ∧ Realizes E A h := by
  simp only [regions, mem_filter, mem_powerset]

theorem mem_ends : x ∈ ends E ↔ ∃ e ∈ E, x = e.1 ∨ x = e.2 := by
  simp only [ends, mem_union, mem_image]; /-> ⊢ ((∃ a ∈ E, a.1 = x) ∨ ∃ a ∈ E, a.2 = x) ↔ ∃ e ∈ E, x = e.1 ∨ x = e.2 -/ grind

theorem fst_mem_ends {e : V × V} (h : e ∈ E) : e.1 ∈ ends E := mem_ends.2 ⟨e, h, Or.inl rfl⟩

theorem snd_mem_ends {e : V × V} (h : e ∈ E) : e.2 ∈ ends E := mem_ends.2 ⟨e, h, Or.inr rfl⟩

theorem forall_mem_ends {p : V → Prop} : (∀ x ∈ ends E, p x) ↔ ∀ e ∈ E, p e.1 ∧ p e.2 := by
  simp only [mem_ends]; /-> ⊢ (∀ (x : V), (∃ e ∈ E, x = e.1 ∨ x = e.2) → p x) ↔ ∀ e ∈ E, p e.1 ∧ p e.2 -/ grind

theorem ends_subset_iff {S : Finset V} : ends E ⊆ S ↔ E ⊆ S ×ˢ S := by
  simp only [subset_iff, mem_product]; /-> ⊢ (∀ ⦃x : V⦄, x ∈ ends E → x ∈ S) ↔ ∀ ⦃x : V × V⦄, x ∈ E → x.1 ∈ S ∧ x.2 ∈ S -/ exact forall_mem_ends

theorem adj_of_mem (h : (x, y) ∈ E) : Adj E r x y := ⟨_, h, Or.inl ⟨r.refl' _, r.refl' _⟩⟩

theorem Adj.symm (h : Adj E r x y) : Adj E r y x := by
  obtain ⟨e, he, h⟩ := h; /-> e : V × V;  he : e ∈ E;  h : r x e.1 ∧ r y e.2 ∨ r x e.2 ∧ r y e.1 -/ exact ⟨e, he, by tauto⟩

theorem adj_of_mem' (h : (y, x) ∈ E) : Adj E r x y := (adj_of_mem h).symm

theorem Adj.mono (h : Adj E r x y) (hE : E ⊆ E') (hr : r ≤ r') : Adj E' r' x y := by
  obtain ⟨e, he, h⟩ := h
  --> e : V × V;  he : e ∈ E;  h : r x e.1 ∧ r y e.2 ∨ r x e.2 ∧ r y e.1
  exact ⟨e, hE he, h.imp (And.imp (@hr _ _) (@hr _ _)) (And.imp (@hr _ _) (@hr _ _))⟩

theorem Adj.congr (h : Adj E r x y) (hu : r u x) (hv : r v y) : Adj E r u v := by
  obtain ⟨e, he, h⟩ := h
  --> e : V × V;  he : e ∈ E;  h : r x e.1 ∧ r y e.2 ∨ r x e.2 ∧ r y e.1
  exact ⟨e, he, h.imp (And.imp (r.trans' hu) (r.trans' hv)) (And.imp (r.trans' hu) (r.trans' hv))⟩

theorem Adj.join_left (h : Adj E r x y) (v : V) : Adj E (join r v x) v y :=
  (h.mono subset_rfl (le_join ..)).congr (join_rel ..) (Setoid.refl' _ _)

theorem adj_bot : Adj E ⊥ x y ↔ (x, y) ∈ E ∨ (y, x) ∈ E := by
  refine ⟨?_, fun h => h.elim adj_of_mem adj_of_mem'⟩
  --> ⊢ Adj E ⊥ x y → (x, y) ∈ E ∨ (y, x) ∈ E
  rintro ⟨e, he, ⟨rfl, rfl⟩ | ⟨rfl, rfl⟩⟩
  --> e : V × V;  he : e ∈ E  ⊢ (e.1, e.2) ∈ E ∨ (e.2, e.1) ∈ E
  exacts [Or.inl he, Or.inr he]

theorem flat_join {h : V → ℝ} : Flat (join r u v) h ↔ Flat r h ∧ h u = h v :=
  join_le_iff (r' := Setoid.ker h)

theorem Realizes.ne {A : Finset (V × V)} {h : V → ℝ} (H : Realizes E A h) {e : V × V} (he : e ∈ E) :
    h e.1 ≠ h e.2 := by have := H e he; /-> this : (e ∈ A → h e.1 < h e.2) ∧ (e ∉ A → h e.2 < h e.1) -/ grind

theorem Realizes.mem_iff {A : Finset (V × V)} {h : V → ℝ} (H : Realizes E A h) {e : V × V}
    (he : e ∈ E) : e ∈ A ↔ h e.1 < h e.2 := by have := H e he; grind

theorem phi_eq_zero {e : V × V} (he : e ∈ E) (h : r e.1 e.2) : phi E r = 0 := by
  rw [phi, card_eq_zero, eq_empty_iff_forall_notMem]
  --> ⊢ ∀ (x : Finset (V × V)), x ∉ regions E (Flat r)
  intro A hA
  --> A : Finset (V × V);  hA : A ∈ regions E (Flat r)  ⊢ False
  obtain ⟨-, g, hg, H⟩ := mem_regions.1 hA
  --> g : V → ℝ;  hg : Flat r g;  H : Realizes E A g
  exact H.ne he (hg _ _ h)

theorem phi_eq_zero_of_adj (ha : Adj E r x y) (h : r x y) : phi E r = 0 := by
  obtain ⟨e, he, ha⟩ := ha
  --> e : V × V;  he : e ∈ E;  ha : r x e.1 ∧ r y e.2 ∨ r x e.2 ∧ r y e.1
  refine phi_eq_zero he ?_
  --> ⊢ r e.1 e.2
  simp only [← Quotient.eq (r := r)] at *
  --> h : ⟦x⟧ = ⟦y⟧;  ha : ⟦x⟧ = ⟦e.1⟧ ∧ ⟦y⟧ = ⟦e.2⟧ ∨ ⟦x⟧ = ⟦e.2⟧ ∧ ⟦y⟧ = ⟦e.1⟧  ⊢ ⟦e.1⟧ = ⟦e.2⟧
  grind

theorem phi_join_of_adj (ha : Adj E r x y) : phi E (join r x y) = 0 :=
  phi_eq_zero_of_adj (ha.mono subset_rfl (le_join ..)) (join_rel ..)

@[simp] theorem phi_empty (r : Setoid V) : phi ∅ r = 1 := by
  refine card_eq_one.2 ⟨∅, ?_⟩
  --> ⊢ regions ∅ (Flat r) = {∅}
  ext A
  --> A : Finset (V × V)  ⊢ A ∈ regions ∅ (Flat r) ↔ A ∈ {∅}
  simp only [mem_regions, subset_empty, mem_singleton, and_iff_left_iff_imp]
  --> ⊢ A = ∅ → ∃ h, Flat r h ∧ Realizes ∅ A h
  exact fun _ => ⟨0, fun _ _ _ => rfl, by simp [Realizes]⟩

theorem phi_le_two_pow (E : Finset (V × V)) (r : Setoid V) : phi E r ≤ 2 ^ E.card := by
  rw [← card_powerset]
  --> ⊢ phi E r ≤ #E.powerset
  exact card_le_card fun A hA => mem_powerset.2 (mem_regions.1 hA).1

/-! ### Comparison and relabelling -/

/-- `h` is a proper colouring of `E / r` by reals. -/
def Proper (E : Finset (V × V)) (r : Setoid V) (h : V → ℝ) : Prop :=
  Flat r h ∧ ∀ e ∈ E, h e.1 ≠ h e.2

theorem phi_le_of_rel {F : Finset (W × W)} {s : Setoid W} (R : (V → ℝ) → (W → ℝ) → Prop)
    (h1 : ∀ h, Proper E r h → ∃ h', Proper F s h' ∧ R h h')
    (h2 : ∀ h g h' g', Proper F s h' → Proper F s g' → R h h' → R g g' →
      (∀ e ∈ F, (h' e.1 < h' e.2 ↔ g' e.1 < g' e.2)) → ∀ e ∈ E, (h e.1 < h e.2 ↔ g e.1 < g e.2)) :
    phi E r ≤ phi F s := by
  refine card_le_card_of_forall_subsingleton
    (fun A B => ∃ h h', Realizes E A h ∧ Realizes F B h' ∧ Proper F s h' ∧ R h h') ?_ ?_
  --> ⊢ ∀ a ∈ regions E (Flat r), ∃ b ∈ regions F (Flat s), ∃ h h', Realizes E a h ∧ Realizes F b h' ∧ Proper F s h' ∧ R h h'
  · intro A hA
    --> A : Finset (V × V);  hA : A ∈ regions E (Flat r)
    --> ⊢ ∃ b ∈ regions F (Flat s), ∃ h h', Realizes E A h ∧ Realizes F b h' ∧ Proper F s h' ∧ R h h'
    obtain ⟨-, h, hf, H⟩ := mem_regions.1 hA
    --> h : V → ℝ;  hf : Flat r h;  H : Realizes E A h
    obtain ⟨h', hp, hR⟩ := h1 h ⟨hf, fun e => H.ne⟩
    --> h' : W → ℝ;  hp : Proper F s h';  hR : R h h'
    have : Realizes F (F.filter fun e => h' e.1 < h' e.2) h' := fun e he => by
      --> e : W × W;  he : e ∈ F
      --> ⊢ (e ∈ {e ∈ F | h' e.1 < h' e.2} → h' e.1 < h' e.2) ∧ (e ∉ {e ∈ F | h' e.1 < h' e.2} → h' e.2 < h' e.1)
      have := hp.2 e he; /-> this : h' e.1 ≠ h' e.2 -/ grind
    exact ⟨_, mem_regions.2 ⟨filter_subset .., h', hp.1, this⟩, h, h', H, this, hp, hR⟩
  --> ⊢ ∀ b ∈ regions F (Flat s), {a | a ∈ regions E (Flat r) ∧ ∃ h h', Realizes E a h ∧ Realizes F b h' ∧ Proper F s h' ∧ R h h'}.Subsingleton
  · rintro B - A ⟨hA, h, h', a1, a2, a3, a4⟩ A' ⟨hA', g, g', b1, b2, b3, b4⟩
    --> B : Finset (W × W);  A : Finset (V × V);  hA : A ∈ regions E (Flat r);  h : V → ℝ;  h' : W → ℝ
    --> a1 : Realizes E A h;  a2 : Realizes F B h';  a3 : Proper F s h';  a4 : R h h';  A' : Finset (V × V)
    --> hA' : A' ∈ regions E (Flat r);  g : V → ℝ;  g' : W → ℝ;  b1 : Realizes E A' g;  b2 : Realizes F B g'
    --> b3 : Proper F s g';  b4 : R g g'  ⊢ A = A'
    have := h2 h g h' g' a3 b3 a4 b4 fun e he => (a2.mem_iff he).symm.trans (b2.mem_iff he)
    --> this : ∀ e ∈ E, h e.1 < h e.2 ↔ g e.1 < g e.2
    ext e
    --> e : V × V  ⊢ e ∈ A ↔ e ∈ A'
    by_cases he : e ∈ E
    --> he : e ∈ E
    · rw [a1.mem_iff he, b1.mem_iff he, this e he]
    --> he : e ∉ E
    · exact iff_of_false (mt (@(mem_regions.1 hA).1 e) he) (mt (@(mem_regions.1 hA').1 e) he)

/-- `phi` depends on `E` only through the adjacency of classes. -/
theorem phi_congr_adj (h : ∀ e ∈ E, Adj E' r e.1 e.2) (h' : ∀ e ∈ E', Adj E r e.1 e.2) :
    phi E r = phi E' r := by
  suffices ∀ E E' : Finset (V × V), (∀ e ∈ E, Adj E' r e.1 e.2) → (∀ e ∈ E', Adj E r e.1 e.2) →
      phi E r ≤ phi E' r from le_antisymm (this _ _ h h') (this _ _ h' h)
  --> ⊢ ∀ (E E' : Finset (V × V)), (∀ e ∈ E, Adj E' r e.1 e.2) → (∀ e ∈ E', Adj E r e.1 e.2) → phi E r ≤ phi E' r
  intro E E' h h'
  --> h✝ : ∀ e ∈ E✝, Adj E'✝ r e.1 e.2;  h'✝ : ∀ e ∈ E'✝, Adj E✝ r e.1 e.2
  refine phi_le_of_rel Eq (fun g hg => ⟨g, ⟨hg.1, fun e he => ?_⟩, rfl⟩) ?_
  --> g : V → ℝ;  hg : Proper E r g;  e : V × V;  he : e ∈ E'  ⊢ g e.1 ≠ g e.2
  · obtain ⟨f, hf, ⟨a, b⟩ | ⟨a, b⟩⟩ := h' e he <;> rw [hg.1 _ _ a, hg.1 _ _ b]
    --> f : V × V;  hf : f ∈ E;  a : r e.1 f.1;  b : r e.2 f.2  ⊢ g f.1 ≠ g f.2
    exacts [hg.2 f hf, (hg.2 f hf).symm]
  --> ⊢ ∀ (h g h' g' : V → ℝ), Proper E' r h' → Proper E' r g' → h = h' → g = g' → (∀ e ∈ E', h' e.1 < h' e.2 ↔ g' e.1 < g' e.2) → ∀ e ∈ E, h e.1 < h e.2 ↔ g e.1 < g e.2
  · rintro g k _ _ hg hk rfl rfl H e he
    --> g k : V → ℝ;  hg : Proper E' r g;  hk : Proper E' r k;  H : ∀ e ∈ E', g e.1 < g e.2 ↔ k e.1 < k e.2
    --> e : V × V;  he : e ∈ E  ⊢ g e.1 < g e.2 ↔ k e.1 < k e.2
    obtain ⟨f, hf, ⟨a, b⟩ | ⟨a, b⟩⟩ := h e he <;>
      rw [hg.1 _ _ a, hg.1 _ _ b, hk.1 _ _ a, hk.1 _ _ b]
    --> f : V × V;  hf : f ∈ E';  a : r e.1 f.1;  b : r e.2 f.2  ⊢ g f.1 < g f.2 ↔ k f.1 < k f.2
    · exact H f hf
    --> f : V × V;  hf : f ∈ E';  a : r e.1 f.2;  b : r e.2 f.1  ⊢ g f.2 < g f.1 ↔ k f.2 < k f.1
    · rw [← (hg.2 f hf).ge_iff_gt, ← (hk.2 f hf).ge_iff_gt, ← not_lt, ← not_lt, H f hf]

theorem phi_union_of_adj (h : ∀ e ∈ E', Adj E r e.1 e.2) : phi (E ∪ E') r = phi E r :=
  phi_congr_adj (fun e he => (mem_union.1 he).elim adj_of_mem (h e))
    fun e he => adj_of_mem (mem_union_left _ he)

theorem phi_insert_of_adj (h : Adj E r u v) : phi (insert (u, v) E) r = phi E r := by
  rw [insert_eq, union_comm, phi_union_of_adj (by simpa using h)]

theorem phi_le_image {s : Setoid W} (f : V → W)
    (H : ∀ x ∈ ends E, ∀ y ∈ ends E, s (f x) (f y) → r x y) :
    phi E r ≤ phi (E.image (Prod.map f f)) s := by
  refine phi_le_of_rel (fun h h' => ∀ x ∈ ends E, h' (f x) = h x) (fun h hp => ?_) ?_
  --> h : V → ℝ;  hp : Proper E r h
  --> ⊢ ∃ h', Proper (image (Prod.map f f) E) s h' ∧ ∀ x ∈ ends E, h' (f x) = h x
  · have hf : (fun x : ends E => h x).FactorsThrough fun x => Quotient.mk s (f x) :=
      fun x y e => hp.1 _ _ (H _ x.2 _ y.2 (Quotient.exact e))
    obtain ⟨g, hg⟩ := (Function.factorsThrough_iff _).1 hf
    --> g : Quotient s → ℝ;  hg : (fun x => h ↑x) = g ∘ fun x => ⟦f ↑x⟧
    have k : ∀ x ∈ ends E, g ⟦f x⟧ = h x := fun x hx => (congrFun hg ⟨x, hx⟩).symm
    refine ⟨fun x => g ⟦x⟧, ⟨fun x y e => congrArg g (Quotient.sound e), ?_⟩, k⟩
    --> ⊢ ∀ e ∈ image (Prod.map f f) E, (fun x => g ⟦x⟧) e.1 ≠ (fun x => g ⟦x⟧) e.2
    refine forall_mem_image.2 fun e he => ?_
    --> e : V × V;  he : e ∈ E  ⊢ (fun x => g ⟦x⟧) (Prod.map f f e).1 ≠ (fun x => g ⟦x⟧) (Prod.map f f e).2
    simpa [k _ (fst_mem_ends he), k _ (snd_mem_ends he)] using hp.2 e he
  --> ⊢ ∀ (h g : V → ℝ) (h' g' : W → ℝ), Proper (image (Prod.map f f) E) s h' → Proper (image (Prod.map f f) E) s g' → (∀ x ∈ ends E, h' (f x) = h x) → (∀ x ∈ ends E, g' (f x) = g x) → (∀ e ∈ image (Prod.map f f) E, h' e.1 < h' e.2 ↔ g' e.1 < g' e.2) → ∀ e ∈ E, h e.1 < h e.2 ↔ g e.1 < g e.2
  · intro h g h' g' _ _ a b c e he
    --> h g : V → ℝ;  h' g' : W → ℝ;  a✝¹ : Proper (image (Prod.map f f) E) s h'
    --> a✝ : Proper (image (Prod.map f f) E) s g';  a : ∀ x ∈ ends E, h' (f x) = h x
    --> b : ∀ x ∈ ends E, g' (f x) = g x;  c : ∀ e ∈ image (Prod.map f f) E, h' e.1 < h' e.2 ↔ g' e.1 < g' e.2
    --> e : V × V;  he : e ∈ E
    simpa [a _ (fst_mem_ends he), a _ (snd_mem_ends he), b _ (fst_mem_ends he),
      b _ (snd_mem_ends he)] using c _ (mem_image_of_mem _ he)

/-- Relabelling by any map, injective or not. -/
theorem phi_image (f : V → W) (E : Finset (V × V)) (s : Setoid W) :
    phi (E.image (Prod.map f f)) s = phi E (s.comap f) := by
  refine le_antisymm (phi_le_of_rel (fun h h' => h' = h ∘ f) ?_ ?_)
    (phi_le_image f fun _ _ _ _ h => h)
  --> ⊢ ∀ (h : W → ℝ), Proper (image (Prod.map f f) E) s h → ∃ h', Proper E (Setoid.comap f s) h' ∧ h' = h ∘ f
  · exact fun h hp => ⟨_, ⟨fun x y e => hp.1 _ _ e, fun e he => hp.2 _ (mem_image_of_mem _ he)⟩, rfl⟩
  --> ⊢ ∀ (h g : W → ℝ) (h' g' : V → ℝ), Proper E (Setoid.comap f s) h' → Proper E (Setoid.comap f s) g' → h' = h ∘ f → g' = g ∘ f → (∀ e ∈ E, h' e.1 < h' e.2 ↔ g' e.1 < g' e.2) → ∀ e ∈ image (Prod.map f f) E, h e.1 < h e.2 ↔ g e.1 < g e.2
  · rintro h g _ _ - - rfl rfl c
    --> h g : W → ℝ;  c : ∀ e ∈ E, (h ∘ f) e.1 < (h ∘ f) e.2 ↔ (g ∘ f) e.1 < (g ∘ f) e.2
    exact forall_mem_image.2 c

theorem phi_image_bot {f : V → W} (hf : f.Injective) (E : Finset (V × V)) :
    phi (E.image (Prod.map f f)) ⊥ = phi E ⊥ := by
  rw [phi_image]; congr 1; ext x y; /-> x y : V  ⊢ (Setoid.comap f ⊥) x y ↔ ⊥ x y -/ exact hf.eq_iff

/-- Strong antitonicity. -/
theorem phi_anti_ends (H : ∀ x ∈ ends E, ∀ y ∈ ends E, r x y → r' x y) : phi E r' ≤ phi E r := by
  simpa using phi_le_image id H

theorem phi_anti (E : Finset (V × V)) (H : r ≤ r') : phi E r' ≤ phi E r :=
  phi_anti_ends fun _ _ _ _ h => H h

theorem phi_join_le (E : Finset (V × V)) (r : Setoid V) (u v : V) : phi E (join r u v) ≤ phi E r :=
  phi_anti E (le_join ..)

theorem phi_congr_ends (H : ∀ x ∈ ends E, ∀ y ∈ ends E, (r x y ↔ r' x y)) : phi E r = phi E r' :=
  le_antisymm (phi_anti_ends fun x a y b => (H x a y b).2) (phi_anti_ends fun x a y b => (H x a y b).1)

/-- Moving every vertex within its class. -/
theorem phi_image_of_rel {f : V → V} (hf : ∀ x, r (f x) x) (E : Finset (V × V)) :
    phi (E.image (Prod.map f f)) r = phi E r := by
  rw [phi_image]; congr 1; ext x y
  --> x y : V  ⊢ (Setoid.comap f r) x y ↔ r x y
  simp only [Setoid.comap_rel, ← Quotient.eq (r := r)] at *
  --> hf : ∀ (x : V), ⟦f x⟧ = ⟦x⟧  ⊢ ⟦f x⟧ = ⟦f y⟧ ↔ ⟦x⟧ = ⟦y⟧
  rw [hf, hf]

/-! ### Deletion and contraction -/

theorem Realizes.perturb {A : Finset (V × V)} {h : V → ℝ} (H : Realizes E A h) (hf : Flat r h)
    (huv : ¬r u v) (e : h u = h v) : ∃ g, (Flat r g ∧ g u < g v) ∧ Realizes E A g := by
  classical
  let g (t : ℝ) (x : V) : ℝ := h x + t * if r x v then 1 else 0
  have k (x y) (p : Prop) (a : p → h x < h y) : ∀ᶠ t in nhds 0, p → g t x < g t y :=
    Filter.eventually_imp_distrib_left.2 fun b =>
      ContinuousAt.eventually_lt (by fun_prop) (by fun_prop) (by simpa [g] using a b)
  have : ∀ᶠ t in nhds 0, Realizes E A (g t) :=
    (Filter.eventually_all_finset E).2 fun e he => (k _ _ _ (H e he).1).and (k _ _ _ (H e he).2)
  obtain ⟨t, ht, Ht⟩ := this.exists_gt
  --> t : ℝ;  ht : 0 < t;  Ht : Realizes E A (g t)
  refine ⟨g t, ⟨fun x y a => ?_, by simp [g, huv, e, ht]⟩, Ht⟩
  --> x y : V;  a : r x y  ⊢ g t x = g t y
  have : r x v ↔ r y v := ⟨r.trans' (r.symm' a), r.trans' a⟩
  simp only [g, hf x y a, this]

theorem card_regions_insert (P : (V → ℝ) → Prop) (he : (u, v) ∉ E) :
    (regions (insert (u, v) E) P).card =
      (regions E fun h => P h ∧ h v < h u).card + (regions E fun h => P h ∧ h u < h v).card := by
  simp only [regions, card_filter]
  --> ⊢ (∑ i ∈ (insert (u, v) E).powerset, if ∃ h, P h ∧ Realizes (insert (u, v) E) i h then 1 else 0) = (∑ i ∈ E.powerset, if ∃ h, (P h ∧ h v < h u) ∧ Realizes E i h then 1 else 0) + ∑ i ∈ E.powerset, if ∃ h, (P h ∧ h u < h v) ∧ Realizes E i h then 1 else 0
  rw [sum_powerset_insert he]
  --> ⊢ ((∑ t ∈ E.powerset, if ∃ h, P h ∧ Realizes (insert (u, v) E) t h then 1 else 0) + ∑ t ∈ E.powerset, if ∃ h, P h ∧ Realizes (insert (u, v) E) (insert (u, v) t) h then 1 else 0) = …
  congr 1 <;> refine sum_congr rfl fun A hA => ?_ <;> congr 3 <;> ext h <;>
    simp only [Realizes, forall_mem_insert] <;> grind

/-- Deletion and contraction. -/
theorem phi_insert (E : Finset (V × V)) (huv : ¬r u v) :
    phi (insert (u, v) E) r = phi E r + phi E (join r u v) := by
  by_cases he : (u, v) ∈ E
  --> he : (u, v) ∈ E
  · rw [insert_eq_of_mem he, phi_join_of_adj (adj_of_mem he), add_zero]
  --> he : (u, v) ∉ E
  rw [phi, card_regions_insert _ he, ← card_union_add_card_inter, phi, phi]
  --> ⊢ #((regions E fun h => Flat r h ∧ h v < h u) ∪ regions E fun h => Flat r h ∧ h u < h v) + #((regions E fun h => Flat r h ∧ h v < h u) ∩ regions E fun h => Flat r h ∧ h u < h v) = #(regions E (Flat r)) + #(regions E (Flat (join r u v)))
  have hvu := mt r.symm' huv
  --> hvu : ¬r v u
  congr 2 <;> ext A <;> simp only [mem_union, mem_inter, mem_regions, flat_join] <;> constructor
  --> A : Finset (V × V)
  --> ⊢ ((A ⊆ E ∧ ∃ h, (Flat r h ∧ h v < h u) ∧ Realizes E A h) ∨ A ⊆ E ∧ ∃ h, (Flat r h ∧ h u < h v) ∧ Realizes E A h) → A ⊆ E ∧ ∃ h, Flat r h ∧ Realizes E A h
  · rintro (⟨a, h, b, c⟩ | ⟨a, h, b, c⟩) <;> exact ⟨a, h, b.1, c⟩
  --> A : Finset (V × V)
  --> ⊢ (A ⊆ E ∧ ∃ h, Flat r h ∧ Realizes E A h) → (A ⊆ E ∧ ∃ h, (Flat r h ∧ h v < h u) ∧ Realizes E A h) ∨ A ⊆ E ∧ ∃ h, (Flat r h ∧ h u < h v) ∧ Realizes E A h
  · rintro ⟨a, h, b, c⟩
    --> a : A ⊆ E;  h : V → ℝ;  b : Flat r h;  c : Realizes E A h
    rcases lt_trichotomy (h u) (h v) with d | d | d
    --> d : h u < h v
    exacts [Or.inr ⟨a, h, ⟨b, d⟩, c⟩, Or.inr ⟨a, c.perturb b huv d⟩, Or.inl ⟨a, h, ⟨b, d⟩, c⟩]
  --> A : Finset (V × V)
  --> ⊢ ((A ⊆ E ∧ ∃ h, (Flat r h ∧ h v < h u) ∧ Realizes E A h) ∧ A ⊆ E ∧ ∃ h, (Flat r h ∧ h u < h v) ∧ Realizes E A h) → A ⊆ E ∧ ∃ h, (Flat r h ∧ h u = h v) ∧ Realizes E A h
  · rintro ⟨⟨a, h, ⟨b, d⟩, c⟩, -, g, ⟨b', d'⟩, c'⟩
    --> a : A ⊆ E;  h : V → ℝ;  c : Realizes E A h;  b : Flat r h;  d : h v < h u;  g : V → ℝ
    --> c' : Realizes E A g;  b' : Flat r g;  d' : g u < g v
    rw [← sub_pos] at d d'
    --> d : 0 < h u - h v;  d' : 0 < g v - g u
    refine ⟨a, fun x => (g v - g u) * h x + (h u - h v) * g x,
      ⟨fun x y e => by simp only [b x y e, b' x y e], by ring⟩, fun e he => ⟨fun m => ?_, fun m => ?_⟩⟩
    --> e : V × V;  he : e ∈ E;  m : e ∈ A
    --> ⊢ (fun x => (g v - g u) * h x + (h u - h v) * g x) e.1 < (fun x => (g v - g u) * h x + (h u - h v) * g x) e.2
    · exact add_lt_add (mul_lt_mul_of_pos_left ((c e he).1 m) d') (mul_lt_mul_of_pos_left ((c' e he).1 m) d)
    --> e : V × V;  he : e ∈ E;  m : e ∉ A
    --> ⊢ (fun x => (g v - g u) * h x + (h u - h v) * g x) e.2 < (fun x => (g v - g u) * h x + (h u - h v) * g x) e.1
    · exact add_lt_add (mul_lt_mul_of_pos_left ((c e he).2 m) d') (mul_lt_mul_of_pos_left ((c' e he).2 m) d)
  --> A : Finset (V × V)
  --> ⊢ (A ⊆ E ∧ ∃ h, (Flat r h ∧ h u = h v) ∧ Realizes E A h) → (A ⊆ E ∧ ∃ h, (Flat r h ∧ h v < h u) ∧ Realizes E A h) ∧ A ⊆ E ∧ ∃ h, (Flat r h ∧ h u < h v) ∧ Realizes E A h
  · rintro ⟨a, h, ⟨b, d⟩, c⟩
    --> a : A ⊆ E;  h : V → ℝ;  c : Realizes E A h;  b : Flat r h;  d : h u = h v
    exact ⟨⟨a, c.perturb b hvu d.symm⟩, a, c.perturb b huv d⟩

theorem phi_insert_of_rel (E : Finset (V × V)) (h : r u v) : phi (insert (u, v) E) r = 0 :=
  phi_eq_zero (mem_insert_self ..) h

theorem phi_insert_swap (E : Finset (V × V)) (r : Setoid V) (u v : V) :
    phi (insert (u, v) E) r = phi (insert (v, u) E) r := by
  by_cases h : r u v
  --> h : r u v
  · rw [phi_insert_of_rel E h, phi_insert_of_rel E (r.symm' h)]
  --> h : ¬r u v
  · rw [phi_insert E h, phi_insert E (mt r.symm' h), join_comm]

theorem phi_insert_le (e : V × V) (E : Finset (V × V)) (r : Setoid V) :
    phi (insert e E) r ≤ 2 * phi E r := by
  obtain ⟨u, v⟩ := e
  --> u v : V  ⊢ phi (insert (u, v) E) r ≤ 2 * phi E r
  by_cases h : r u v
  --> h : r u v
  · simp [phi_insert_of_rel E h]
  --> h : ¬r u v
  · have := phi_join_le E r u v
    --> this : phi E (join r u v) ≤ phi E r
    rw [phi_insert E h]; /-> ⊢ phi E r + phi E (join r u v) ≤ 2 * phi E r -/ omega

theorem phi_union_le (E X : Finset (V × V)) (r : Setoid V) : phi (E ∪ X) r ≤ 2 ^ X.card * phi E r := by
  induction X using Finset.induction with
  --> ⊢ phi (E ∪ ∅) r ≤ 2 ^ #∅ * phi E r
  | empty => simp
  | insert e X he ih =>
    --> e : V × V;  he : e ∉ X;  ih : phi (E ∪ X) r ≤ 2 ^ #X * phi E r
    --> ⊢ phi (E ∪ insert e X) r ≤ 2 ^ #(insert e X) * phi E r
    rw [union_insert, card_insert_of_notMem he, pow_succ', mul_assoc]
    --> ⊢ phi (insert e (E ∪ X)) r ≤ 2 * (2 ^ #X * phi E r)
    exact (phi_insert_le ..).trans (by omega)

theorem phi_le_union {X : Finset (V × V)} (E : Finset (V × V)) (h : ∀ e ∈ X, ¬r e.1 e.2) :
    phi E r ≤ phi (E ∪ X) r := by
  induction X using Finset.induction with
  --> h : ∀ e ∈ ∅, ¬r e.1 e.2  ⊢ phi E r ≤ phi (E ∪ ∅) r
  | empty => simp
  | insert e X he ih =>
    --> e : V × V;  he : e ∉ X;  ih : (∀ e ∈ X, ¬r e.1 e.2) → phi E r ≤ phi (E ∪ X) r
    --> h : ∀ e_1 ∈ insert e X, ¬r e_1.1 e_1.2  ⊢ phi E r ≤ phi (E ∪ insert e X) r
    rw [forall_mem_insert] at h
    --> h : ¬r e.1 e.2 ∧ ∀ x ∈ X, ¬r x.1 x.2
    rw [union_insert, phi_insert _ h.1]
    --> ⊢ phi E r ≤ phi (E ∪ X) r + phi (E ∪ X) (join r e.1 e.2)
    exact le_add_right (ih h.2)

theorem phi_le_of_subset (h : E ⊆ E') (r : Setoid V) : phi E' r ≤ 2 ^ (E' \ E).card * phi E r := by
  simpa only [union_sdiff_of_subset h] using phi_union_le E (E' \ E) r

theorem phi_mono (h : E ⊆ E') (hl : ∀ e ∈ E' \ E, ¬r e.1 e.2) : phi E r ≤ phi E' r := by
  simpa only [union_sdiff_of_subset h] using phi_le_union E hl

theorem one_le_phi (h : ∀ e ∈ E, ¬r e.1 e.2) : 1 ≤ phi E r := by
  simpa using phi_le_union ∅ h

theorem phi_eq_zero_iff : phi E r = 0 ↔ ∃ e ∈ E, r e.1 e.2 := by
  refine ⟨fun h => ?_, fun ⟨e, he, h⟩ => phi_eq_zero he h⟩
  --> h : phi E r = 0  ⊢ ∃ e ∈ E, r e.1 e.2
  by_contra! H
  --> H : ∀ e ∈ E, ¬r e.1 e.2  ⊢ False
  have := one_le_phi H
  --> this : 1 ≤ phi E r
  omega

/-! ### Eliminating a vertex -/

/-- The class of `v` meets no edge. -/
def Free (E : Finset (V × V)) (r : Setoid V) (v : V) : Prop := ∀ x ∈ ends E, ¬r v x

theorem free_iff : Free E r v ↔ ∀ e ∈ E, ¬r v e.1 ∧ ¬r v e.2 := forall_mem_ends

theorem Free.union (h : Free E r v) (h' : Free E' r v) : Free (E ∪ E') r v := by
  rw [free_iff] at *; /-> h : ∀ e ∈ E, ¬r v e.1 ∧ ¬r v e.2;  h' : ∀ e ∈ E', ¬r v e.1 ∧ ¬r v e.2  ⊢ ∀ e ∈ E ∪ E', ¬r v e.1 ∧ ¬r v e.2 -/ exact forall_mem_union.2 ⟨h, h'⟩

theorem free_of_subset {S : Finset V} (hE : E ⊆ S ×ˢ S) (h : ∀ x ∈ S, ¬r v x) : Free E r v :=
  fun x hx => h x (ends_subset_iff.2 hE hx)

theorem Free.phi_join (h : Free E r v) (x : V) : phi E (join r v x) = phi E r :=
  phi_congr_ends fun a ha b hb => by
    --> ⊢ (join r v x) a b ↔ r a b
    have := mt r.symm' (h a ha); have := h b hb
    --> this✝ : ¬r a v;  this : ¬r v b
    rw [join_iff]; /-> ⊢ r a b ∨ r a v ∧ r x b ∨ r a x ∧ r v b ↔ r a b -/ tauto

theorem Free.join (h : Free E r v) (hx : ¬r v x) (hy : ¬r v y) : Free E (join r x y) v :=
  fun a ha => by have := h a ha; rw [join_iff]; /-> this : ¬r v a  ⊢ ¬(r v a ∨ r v x ∧ r y a ∨ r v y ∧ r x a) -/ tauto

theorem Free.phi_join_join (h : Free E r v) (hx : ¬r v x) (hy : ¬r v y) :
    phi E (AO.join (AO.join r v x) v y) = phi E (AO.join r x y) := by
  rw [join_congr (join_rel r v x) (Setoid.refl' _ y), join_join_comm, (h.join hx hy).phi_join]

section Elim

variable {a b c d : V}

theorem phi_elim3 (hb : ¬r v b) (hc : ¬r v c) (hd : ¬r v d)
    (bc : Adj E r b c) (cd : Adj E r c d) (bd : Adj E r b d) :
    phi (insert (v, b) (insert (v, c) (insert (v, d) E))) r =
      phi E r + phi E (join r v b) + phi E (join r v c) + phi E (join r v d) := by
  rw [phi_insert _ hb, phi_insert _ hc, phi_insert _ hd, phi_insert_of_adj (cd.join_left v),
    phi_insert_of_adj ((bc.join_left v).mono (subset_insert ..) le_rfl),
    phi_insert_of_adj (bd.join_left v)]
  --> ⊢ phi E r + phi E (join r v d) + phi E (join r v c) + phi E (join r v b) = …
  ring

theorem phi_elim4 (ha : ¬r v a) (hb : ¬r v b) (hc : ¬r v c) (hd : ¬r v d)
    (ab : Adj E r a b) (bc : Adj E r b c) (cd : Adj E r c d) (bd : Adj E r b d)
    (ac : ¬r a c) (ad : ¬r a d) :
    phi (insert (v, a) (insert (v, b) (insert (v, c) (insert (v, d) E)))) r =
      phi E r + phi E (join r v a) + phi E (join r v b) + phi E (join r v c) + phi E (join r v d) +
        phi E (join (join r v a) v c) + phi E (join (join r v a) v d) := by
  rw [phi_insert _ ha, phi_elim3 hb hc hd bc cd bd,
    phi_insert_of_adj ((ab.join_left v).mono ((subset_insert ..).trans (subset_insert ..)) le_rfl),
    phi_insert _ (show ¬join r v a v c by rw [join_iff]; /-> ⊢ ¬(r v c ∨ r v v ∧ r a c ∨ r v a ∧ r v c) -/ tauto),
    phi_insert _ (show ¬join r v a v d by rw [join_iff]; /-> ⊢ ¬(r v d ∨ r v v ∧ r a d ∨ r v a ∧ r v d) -/ tauto),
    phi_insert_of_adj ((cd.mono subset_rfl (le_join r v a)).join_left v)]
  --> ⊢ phi E r + phi E (join r v b) + phi E (join r v c) + phi E (join r v d) + (phi E (join r v a) + phi E (join (join r v a) v d) + phi E (join (join r v a) v c)) = …
  ring

theorem phi_elim4_of_rel (hb : ¬r v b) (hc : ¬r v c) (hd : ¬r v d)
    (bc : Adj E r b c) (cd : Adj E r c d) (bd : Adj E r b d) (h : r a c ∨ r a d) :
    phi (insert (v, a) (insert (v, b) (insert (v, c) (insert (v, d) E)))) r =
      phi E r + phi E (join r v b) + phi E (join r v c) + phi E (join r v d) := by
  rw [phi_insert_of_adj, phi_elim3 hb hc hd bc cd bd]
  --> ⊢ Adj (insert (v, b) (insert (v, c) (insert (v, d) E))) r v a
  rcases h with h | h <;> exact (adj_of_mem (by simp)).congr (r.refl' v) h

theorem phi_elim4_free (hv : Free E r v) (ha : ¬r v a) (hb : ¬r v b) (hc : ¬r v c) (hd : ¬r v d)
    (ab : Adj E r a b) (bc : Adj E r b c) (cd : Adj E r c d) (bd : Adj E r b d)
    (ac : ¬r a c) (ad : ¬r a d) :
    phi (insert (v, a) (insert (v, b) (insert (v, c) (insert (v, d) E)))) r =
      5 * phi E r + phi E (join r a c) + phi E (join r a d) := by
  rw [phi_elim4 ha hb hc hd ab bc cd bd ac ad, hv.phi_join_join ha hc, hv.phi_join_join ha hd]
  --> ⊢ phi E r + phi E (join r v a) + phi E (join r v b) + phi E (join r v c) + phi E (join r v d) + phi E (join r a c) + phi E (join r a d) = …
  simp only [hv.phi_join]; /-> ⊢ phi E r + phi E r + phi E r + phi E r + phi E r + phi E (join r a c) + phi E (join r a d) = … -/ ring

theorem phi_elim4_free_of_rel (hv : Free E r v) (hb : ¬r v b) (hc : ¬r v c) (hd : ¬r v d)
    (bc : Adj E r b c) (cd : Adj E r c d) (bd : Adj E r b d) (h : r a c ∨ r a d) :
    phi (insert (v, a) (insert (v, b) (insert (v, c) (insert (v, d) E)))) r = 4 * phi E r := by
  rw [phi_elim4_of_rel hb hc hd bc cd bd h]
  --> ⊢ phi E r + phi E (join r v b) + phi E (join r v c) + phi E (join r v d) = 4 * phi E r
  simp only [hv.phi_join]; /-> ⊢ phi E r + phi E r + phi E r + phi E r = 4 * phi E r -/ ring

/-- A free vertex is unrelated to anything that has a neighbour. -/
theorem Free.not_rel (hv : Free E r v) (h : Adj E r a b) : ¬r v a := by
  obtain ⟨e, he, h | h⟩ := h
  --> e : V × V;  he : e ∈ E;  h : r a e.1 ∧ r b e.2
  exacts [fun k => hv _ (fst_mem_ends he) (r.trans' k h.1), fun k => hv _ (snd_mem_ends he) (r.trans' k h.1)]

end Elim

/-- The edges from `v` to every vertex of `N`. -/
def fan (v : V) (N : Finset V) : Finset (V × V) := {v} ×ˢ N

theorem mem_fan {N : Finset V} {e : V × V} : e ∈ fan v N ↔ e.1 = v ∧ e.2 ∈ N := by
  rw [fan, mem_product, mem_singleton]

@[simp] theorem fan_empty (v : V) : fan v ∅ = ∅ := product_empty _

theorem fan_insert (v u : V) (N : Finset V) : fan v (insert u N) = insert (v, u) (fan v N) := by
  ext; simp only [mem_fan, mem_insert]; /-> a✝ : V × V  ⊢ a✝.1 = v ∧ (a✝.2 = u ∨ a✝.2 ∈ N) ↔ a✝ = (v, u) ∨ a✝.1 = v ∧ a✝.2 ∈ N -/ grind

theorem phi_fan_congr (E : Finset (V × V)) (N : Finset V) (h : r v u) :
    phi (E ∪ fan v N) r = phi (E ∪ fan u N) r := by
  suffices ∀ {u v}, r v u → ∀ e ∈ E ∪ fan v N, Adj (E ∪ fan u N) r e.1 e.2 from
    phi_congr_adj (this h) (this (r.symm' h))
  intro u v h e he
  --> h✝ : r v✝ u✝;  e : V × V;  he : e ∈ E ∪ fan v N
  rcases mem_union.1 he with he | he
  --> he : e ∈ E
  · exact adj_of_mem (mem_union_left _ he)
  --> he : e ∈ fan v N
  · obtain ⟨rfl, k⟩ := mem_fan.1 he
    --> h✝ : r v u✝;  k : e.2 ∈ N;  h : r e.1 u;  he✝ : e ∈ E ∪ fan e.1 N;  he : e ∈ fan e.1 N
    exact (adj_of_mem (by simp [mem_fan, k])).congr h (r.refl' _)

/-- The positive recursion: eliminating a free vertex only adds edges between its neighbours. -/
theorem phi_fan_insert {N : Finset V} (hv : Free E r v) (hu : ¬r v u) (hN : ∀ x ∈ N, ¬r v x) :
    phi (E ∪ fan v (insert u N)) r = phi (E ∪ fan v N) r + phi (E ∪ fan u N) r := by
  have : Free (fan u N) r v := free_iff.2 fun e he => by rw [mem_fan] at he; /-> e : V × V;  he : e.1 = u ∧ e.2 ∈ N  ⊢ ¬r v e.1 ∧ ¬r v e.2 -/ grind
  rw [fan_insert, union_insert, phi_insert _ hu, phi_fan_congr E N (join_rel r v u),
    (hv.union this).phi_join]

theorem phi_fan_clique {K : Finset V} (hv : Free E r v) (hK : ∀ x ∈ K, ¬r v x)
    (h : ∀ x ∈ K, ∀ y ∈ K, x ≠ y → Adj E r x y) : phi (E ∪ fan v K) r = (K.card + 1) * phi E r := by
  induction K using Finset.induction with
  --> hK : ∀ x ∈ ∅, ¬r v x;  h : ∀ x ∈ ∅, ∀ y ∈ ∅, x ≠ y → Adj E r x y
  --> ⊢ phi (E ∪ fan v ∅) r = (#∅ + 1) * phi E r
  | empty => simp
  | insert u K hu ih =>
    --> u : V;  hu : u ∉ K
    --> ih : (∀ x ∈ K, ¬r v x) → (∀ x ∈ K, ∀ y ∈ K, x ≠ y → Adj E r x y) → phi (E ∪ fan v K) r = (#K + 1) * phi E r
    --> hK : ∀ x ∈ insert u K, ¬r v x;  h : ∀ x ∈ insert u K, ∀ y ∈ insert u K, x ≠ y → Adj E r x y
    --> ⊢ phi (E ∪ fan v (insert u K)) r = (#(insert u K) + 1) * phi E r
    rw [forall_mem_insert] at hK
    --> hK : ¬r v u ∧ ∀ x ∈ K, ¬r v x
    rw [phi_fan_insert hv hK.1 hK.2, ih hK.2 (by grind), card_insert_of_notMem hu,
      phi_union_of_adj (by simp only [mem_fan]; /-> ⊢ ∀ (e : V × V), e.1 = u ∧ e.2 ∈ K → Adj E r e.1 e.2 -/ grind)]
    --> ⊢ (#K + 1) * phi E r + phi E r = (#K + 1 + 1) * phi E r
    ring

/-! ### Patch reduction -/

/-- `r'` arises from `r` by merging classes that meet `S`. -/
def JoinedIn (S : Finset V) (r r' : Setoid V) : Prop :=
  r ≤ r' ∧ ∀ x y, r' x y → r x y ∨ ∃ s ∈ S, r x s

theorem JoinedIn.refl (S : Finset V) (r : Setoid V) : JoinedIn S r r := ⟨le_rfl, fun _ _ => Or.inl⟩

theorem JoinedIn.join {S : Finset V} (h : JoinedIn S r r') (hu : u ∈ S) (hv : v ∈ S) :
    JoinedIn S r (join r' u v) := by
  refine ⟨h.1.trans (le_join ..), ?_⟩
  --> ⊢ ∀ (x y : V), (AO.join r' u v) x y → r x y ∨ ∃ s ∈ S, r x s
  rintro x y (a | ⟨a, -⟩ | ⟨a, -⟩) <;> have := h.2 _ _ a <;> grind

theorem joinedIn_joins {S : Finset V} (r : Setoid V) {w : List (V × V)} (h : ∀ e ∈ w, e ∈ S ×ˢ S) :
    JoinedIn S r (joins r w) := by
  induction w with
  --> h : ∀ e ∈ [], e ∈ S ×ˢ S  ⊢ JoinedIn S r (joins r [])
  | nil => exact .refl S r
  | cons e w ih =>
    --> e : V × V;  ih : (∀ e ∈ w, e ∈ S ×ˢ S) → JoinedIn S r (joins r w);  h : ∀ e_1 ∈ e :: w, e_1 ∈ S ×ˢ S
    --> ⊢ JoinedIn S r (joins r (e :: w))
    rw [List.forall_mem_cons, mem_product] at h
    --> h : (e.1 ∈ S ∧ e.2 ∈ S) ∧ ∀ x ∈ w, x ∈ S ×ˢ S
    exact (ih h.2).join h.1.1 h.1.2

/-- Seen from `S`, the graph `E / r` is a sum of graphs on `S`. -/
def Reduces (S : Finset V) (r : Setoid V) (E : Finset (V × V)) : Prop :=
  ∃ l : List (Finset (V × V)), (∀ F ∈ l, F ⊆ S ×ˢ S) ∧ ∀ X ⊆ S ×ˢ S, ∀ r', JoinedIn S r r' →
    phi (E ∪ X) r' = (l.map fun F => phi (F ∪ X) r').sum

theorem Reduces.congr {S : Finset V} (h : Reduces S r E)
    (H : ∀ X r', r ≤ r' → phi (E' ∪ X) r' = phi (E ∪ X) r') : Reduces S r E' := by
  obtain ⟨l, a, b⟩ := h
  --> l : List (Finset (V × V));  a : ∀ F ∈ l, F ⊆ S ×ˢ S
  --> b : ∀ X ⊆ S ×ˢ S, ∀ (r' : Setoid V), JoinedIn S r r' → phi (E ∪ X) r' = (List.map (fun F => phi (F ∪ X) r') l).sum
  exact ⟨l, a, fun X hX r' hr => (H X r' hr.1).trans (b X hX r' hr)⟩

theorem reduces_fan {S T N : Finset V} (hS : S ⊆ T) (H : ∀ E ⊆ T ×ˢ T, Reduces S r E)
    (hv : ∀ x ∈ T, ¬r v x) (hE : E ⊆ T ×ˢ T) (hN : N ⊆ T) : Reduces S r (E ∪ fan v N) := by
  induction N using Finset.induction with
  --> hN : ∅ ⊆ T  ⊢ Reduces S r (E ∪ fan v ∅)
  | empty => simpa using H E hE
  | insert u N _ ih =>
    --> u : V;  a✝ : u ∉ N;  ih : N ⊆ T → Reduces S r (E ∪ fan v N);  hN : insert u N ⊆ T
    --> ⊢ Reduces S r (E ∪ fan v (insert u N))
    rw [insert_subset_iff] at hN
    --> hN : u ∈ T ∧ N ⊆ T
    obtain ⟨l, a, b⟩ := ih hN.2
    --> l : List (Finset (V × V));  a : ∀ F ∈ l, F ⊆ S ×ˢ S
    --> b : ∀ X ⊆ S ×ˢ S, ∀ (r' : Setoid V), JoinedIn S r r' → phi (E ∪ fan v N ∪ X) r' = (List.map (fun F => phi (F ∪ X) r') l).sum
    obtain ⟨l', a', b'⟩ := H (E ∪ fan u N)
      (union_subset hE (product_subset_product (singleton_subset_iff.2 hN.1) hN.2))
    --> l' : List (Finset (V × V));  a' : ∀ F ∈ l', F ⊆ S ×ˢ S
    --> b' : ∀ X ⊆ S ×ˢ S, ∀ (r' : Setoid V), JoinedIn S r r' → phi (E ∪ fan u N ∪ X) r' = (List.map (fun F => phi (F ∪ X) r') l').sum
    refine ⟨l ++ l', List.forall_mem_append.2 ⟨a, a'⟩, fun X hX r' hr => ?_⟩
    --> X : Finset (V × V);  hX : X ⊆ S ×ˢ S;  r' : Setoid V;  hr : JoinedIn S r r'
    --> ⊢ phi (E ∪ fan v (insert u N) ∪ X) r' = (List.map (fun F => phi (F ∪ X) r') (l ++ l')).sum
    have hv' : ∀ x ∈ T, ¬r' v x := fun x hx k =>
      (hr.2 _ _ k).elim (hv x hx) fun ⟨s, hs, k⟩ => hv s (hS hs) k
    rw [List.map_append, List.sum_append, ← b X hX r' hr, ← b' X hX r' hr]
    --> ⊢ phi (E ∪ fan v (insert u N) ∪ X) r' = phi (E ∪ fan v N ∪ X) r' + phi (E ∪ fan u N ∪ X) r'
    simp only [union_right_comm _ _ X]
    --> ⊢ phi (E ∪ X ∪ fan v (insert u N)) r' = phi (E ∪ X ∪ fan v N) r' + phi (E ∪ X ∪ fan u N) r'
    exact phi_fan_insert (free_of_subset (union_subset hE (hX.trans (product_subset_product hS hS))) hv')
      (hv' _ hN.1) fun x hx => hv' x (hN.2 hx)

theorem reduces_step {S T : Finset V} (hS : S ⊆ T) (H : ∀ E ⊆ T ×ˢ T, Reduces S r E)
    (hE : E ⊆ insert v T ×ˢ insert v T) : Reduces S r E := by
  by_cases! hv : ∃ u ∈ T, r v u
  --> hv : ∃ u ∈ T, r v u
  · obtain ⟨u, hu, hvu⟩ := hv
    --> u : V;  hu : u ∈ T;  hvu : r v u
    let f (x : V) := if x = v then u else x
    refine (H (E.image (Prod.map f f)) (image_subset_iff.2 fun e he => ?_)).congr fun X r' hr => ?_
    --> e : V × V;  he : e ∈ E  ⊢ Prod.map f f e ∈ T ×ˢ T
    · have := hE he
      --> this : e ∈ insert v T ×ˢ insert v T
      simp only [mem_product, Prod.map_fst, Prod.map_snd, f] at *; /-> this : e.1 ∈ insert v T ∧ e.2 ∈ insert v T  ⊢ (if e.1 = v then u else e.1) ∈ T ∧ (if e.2 = v then u else e.2) ∈ T -/ grind
    --> X : Finset (V × V);  r' : Setoid V;  hr : r ≤ r'
    --> ⊢ phi (E ∪ X) r' = phi (image (Prod.map f f) E ∪ X) r'
    · have hf (x) : r' x (f x) := by
        simp only [f]; split_ifs with h
        --> h : x = v  ⊢ r' x u
        exacts [h ▸ hr hvu, r'.refl' _]
      apply phi_congr_adj <;> refine forall_mem_union.2 ⟨?_, fun e he => adj_of_mem (mem_union_right _ he)⟩
      --> ⊢ ∀ a ∈ E, Adj (image (Prod.map f f) E ∪ X) r' a.1 a.2
      · exact fun e he => ⟨_, mem_union_left _ (mem_image_of_mem _ he), Or.inl ⟨hf _, hf _⟩⟩
      --> ⊢ ∀ a ∈ image (Prod.map f f) E, Adj (E ∪ X) r' a.1 a.2
      · exact forall_mem_image.2 fun e he =>
          ⟨e, mem_union_left _ he, Or.inl ⟨r'.symm' (hf _), r'.symm' (hf _)⟩⟩
  --> hv : ∀ u ∈ T, ¬r v u
  by_cases hl : (v, v) ∈ E
  --> hl : (v, v) ∈ E
  · exact ⟨[], by simp, fun X _ r' _ => phi_eq_zero (mem_union_left _ hl) (r'.refl' _)⟩
  --> hl : (v, v) ∉ E
  have hE' (x y) (h : (x, y) ∈ E) : (x = v ∨ x ∈ T) ∧ (y = v ∨ y ∈ T) := by simpa using hE h
  refine (reduces_fan hS H hv (inter_subset_right (s₁ := E))
    (filter_subset (fun x => (v, x) ∈ E ∨ (x, v) ∈ E) T)).congr fun X r' _ => ?_
  --> X : Finset (V × V);  r' : Setoid V;  x✝ : r ≤ r'
  --> ⊢ phi (E ∪ X) r' = phi (E ∩ T ×ˢ T ∪ fan v ({x ∈ T | (v, x) ∈ E ∨ (x, v) ∈ E}) ∪ X) r'
  apply phi_congr_adj <;> refine fun ⟨x, y⟩ he => (adj_bot.2 ?_).mono subset_rfl bot_le <;>
    simp only [mem_union, mem_fan, mem_inter, mem_product, mem_filter] at he ⊢ <;>
    clear H hE hS hv <;> grind

theorem reduces (S : Finset V) (r : Setoid V) (E : Finset (V × V)) : Reduces S r E := by
  suffices ∀ T, ∀ E ⊆ (S ∪ T) ×ˢ (S ∪ T), Reduces S r E from
    this (ends E) E (ends_subset_iff.1 subset_union_right)
  intro T
  --> T : Finset V
  induction T using Finset.induction with
  --> ⊢ ∀ E ⊆ (S ∪ ∅) ×ˢ (S ∪ ∅), Reduces S r E
  | empty => exact fun E hE => ⟨[E], by simpa using hE, by simp⟩
  --> v : V;  a✝ : v ∉ T;  ih : ∀ E ⊆ (S ∪ T) ×ˢ (S ∪ T), Reduces S r E
  --> ⊢ ∀ E ⊆ (S ∪ insert v T) ×ˢ (S ∪ insert v T), Reduces S r E
  | insert v T _ ih => rw [union_insert]; /-> ⊢ ∀ E ⊆ insert v (S ∪ T) ×ˢ insert v (S ∪ T), Reduces S r E -/ exact fun E => reduces_step subset_union_left ih

/-- Patch reduction. Each `F` has every pair of `S` that is adjacent in `E / r`. -/
theorem patch (S : Finset V) (E : Finset (V × V)) (r : Setoid V) :
    ∃ l : List (Finset (V × V)),
      (∀ F ∈ l, F ⊆ S ×ˢ S ∧ ∀ x ∈ S, ∀ y ∈ S, Adj E r x y → (x, y) ∈ F) ∧
      ∀ X ⊆ S ×ˢ S, ∀ r', JoinedIn S r r' → phi (E ∪ X) r' = (l.map fun F => phi (F ∪ X) r').sum := by
  classical
  obtain ⟨l, a, b⟩ := reduces S r E
  --> l : List (Finset (V × V));  a : ∀ F ∈ l, F ⊆ S ×ˢ S
  --> b : ∀ X ⊆ S ×ˢ S, ∀ (r' : Setoid V), JoinedIn S r r' → phi (E ∪ X) r' = (List.map (fun F => phi (F ∪ X) r') l).sum
  let I := (S ×ˢ S).filter fun e => Adj E r e.1 e.2
  refine ⟨l.map (· ∪ I), List.forall_mem_map.2 fun F hF =>
    ⟨union_subset (a F hF) (filter_subset ..), by simp +contextual [I]⟩, fun X hX r' hr => ?_⟩
  --> X : Finset (V × V);  hX : X ⊆ S ×ˢ S;  r' : Setoid V;  hr : JoinedIn S r r'
  --> ⊢ phi (E ∪ X) r' = (List.map (fun F => phi (F ∪ X) r') (List.map (fun x => x ∪ I) l)).sum
  rw [← phi_union_of_adj (E' := I) fun e he => (mem_filter.1 he).2.mono subset_union_left hr.1,
    union_right_comm, union_assoc, b _ (union_subset (filter_subset ..) hX) r' hr]
  --> ⊢ (List.map (fun F => phi (F ∪ ({e ∈ S ×ˢ S | Adj E r e.1 e.2} ∪ X)) r') l).sum = …
  simp only [List.map_map, Function.comp_def, union_assoc, I]

theorem patch_joins (S : Finset V) (E : Finset (V × V)) (r : Setoid V) :
    ∃ l : List (Finset (V × V)), (∀ F ∈ l, F ⊆ S ×ˢ S ∧ E ∩ S ×ˢ S ⊆ F) ∧
      ∀ X ⊆ S ×ˢ S, ∀ w : List (V × V), (∀ e ∈ w, e ∈ S ×ˢ S) →
        phi (E ∪ X) (joins r w) = (l.map fun F => phi (F ∪ X) (joins r w)).sum := by
  obtain ⟨l, a, b⟩ := patch S E r
  --> l : List (Finset (V × V));  a : ∀ F ∈ l, F ⊆ S ×ˢ S ∧ ∀ x ∈ S, ∀ y ∈ S, Adj E r x y → (x, y) ∈ F
  --> b : ∀ X ⊆ S ×ˢ S, ∀ (r' : Setoid V), JoinedIn S r r' → phi (E ∪ X) r' = (List.map (fun F => phi (F ∪ X) r') l).sum
  refine ⟨l, fun F hF => ⟨(a F hF).1, fun e he => ?_⟩, fun X hX w hw => b X hX _ (joinedIn_joins r hw)⟩
  --> F : Finset (V × V);  hF : F ∈ l;  e : V × V;  he : e ∈ E ∩ S ×ˢ S  ⊢ e ∈ F
  rw [mem_inter, mem_product] at he
  --> he : e ∈ E ∧ e.1 ∈ S ∧ e.2 ∈ S
  exact (a F hF).2 _ he.2.1 _ he.2.2 (adj_of_mem he.1)

theorem mul_phi_join_le_of_clique {K : Finset V} (huv : ¬r u v)
    (hK : ∀ x ∈ K, ∀ y ∈ K, x ≠ y → Adj E r x y) (h : ∀ x ∈ K, Adj E r u x ∧ Adj E r v x) :
    (K.card + 1) * phi E (join r u v) ≤ phi E r := by
  obtain ⟨l, a, b⟩ := patch (insert v (insert u K)) E r
  --> l : List (Finset (V × V))
  --> a : ∀ F ∈ l, F ⊆ insert v (insert u K) ×ˢ insert v (insert u K) ∧ ∀ x ∈ insert v (insert u K), ∀ y ∈ insert v (insert u K), Adj E r x y → (x, y) ∈ F
  --> b : ∀ X ⊆ insert v (insert u K) ×ˢ insert v (insert u K), ∀ (r' : Setoid V), JoinedIn (insert v (insert u K)) r r' → phi (E ∪ X) r' = (List.map (fun F => phi (F ∪ X) r') l).sum
  replace b := b ∅ (empty_subset _)
  --> b : ∀ (r' : Setoid V), … → phi (E ∪ ∅) r' = (List.map (fun F => phi (F ∪ ∅) r') l).sum
  simp only [union_empty] at b
  --> b : ∀ (r' : Setoid V), JoinedIn (insert v (insert u K)) r r' → phi E r' = (List.map (fun F => phi F r') l).sum
  rw [b r (.refl ..), b _ ((JoinedIn.refl ..).join (by simp) (by simp)), ← List.sum_map_mul_left]
  --> ⊢ (List.map (fun b => (#K + 1) * phi b (join r u v)) l).sum ≤ (List.map (fun F => phi F r) l).sum
  refine List.sum_le_sum fun F hF => ?_
  --> F : Finset (V × V);  hF : F ∈ l  ⊢ (#K + 1) * phi F (join r u v) ≤ phi F r
  obtain ⟨a1, a2⟩ := a F hF
  --> a1 : F ⊆ insert v (insert u K) ×ˢ insert v (insert u K)
  --> a2 : ∀ x ∈ insert v (insert u K), ∀ y ∈ insert v (insert u K), Adj E r x y → (x, y) ∈ F
  clear a b
  by_cases! h0 : ∃ e ∈ F, join r u v e.1 e.2
  --> h0 : ∃ e ∈ F, (join r u v) e.1 e.2
  · simp [phi_eq_zero_iff.2 h0]
  --> h0 : ∀ e ∈ F, ¬(join r u v) e.1 e.2
  have hF (x) (hx : x ∈ K) : (u, x) ∈ F ∧ (v, x) ∈ F :=
    ⟨a2 _ (by simp) _ (by simp [hx]) (h x hx).1, a2 _ (by simp) _ (by simp [hx]) (h x hx).2⟩
  have hv : ∀ x ∈ K, ¬r v x := fun x hx k => h0 _ (hF x hx).2 (join_of_rel k)
  have e (s) : phi F s = phi (K.offDiag ∪ fan u K ∪ fan v K) s := by
    have l1 (x) : (x, x) ∉ F := fun k => h0 _ k (Setoid.refl' _ _)
    have l2 : (u, v) ∉ F := fun k => h0 _ k (join_rel ..)
    have l3 : (v, u) ∉ F := fun k => h0 _ k (Setoid.symm' _ (join_rel ..))
    clear h0 hv h
    apply phi_congr_adj <;> refine fun ⟨x, y⟩ he => (adj_bot.2 ?_).mono subset_rfl bot_le
    --> x✝ : V × V;  x y : V;  he : (x, y) ∈ F
    --> ⊢ ((x, y).1, (x, y).2) ∈ K.offDiag ∪ fan u K ∪ fan v K ∨ ((x, y).2, (x, y).1) ∈ K.offDiag ∪ fan u K ∪ fan v K
    · have := a1 he
      --> this : (x, y) ∈ insert v (insert u K) ×ˢ insert v (insert u K)
      simp only [mem_union, mem_fan, mem_offDiag, mem_product, mem_insert] at this ⊢
      --> this : (x = v ∨ x = u ∨ x ∈ K) ∧ (y = v ∨ y = u ∨ y ∈ K)
      --> ⊢ ((x ∈ K ∧ y ∈ K ∧ x ≠ y ∨ x = u ∧ y ∈ K) ∨ x = v ∧ y ∈ K) ∨ (y ∈ K ∧ x ∈ K ∧ y ≠ x ∨ y = u ∧ x ∈ K) ∨ y = v ∧ x ∈ K
      clear a1 a2 hK; grind
    --> x✝ : V × V;  x y : V;  he : (x, y) ∈ K.offDiag ∪ fan u K ∪ fan v K
    --> ⊢ ((x, y).1, (x, y).2) ∈ F ∨ ((x, y).2, (x, y).1) ∈ F
    · simp only [mem_union, mem_fan, mem_offDiag] at he
      --> he : (x ∈ K ∧ y ∈ K ∧ x ≠ y ∨ x = u ∧ y ∈ K) ∨ x = v ∧ y ∈ K
      clear a1; left; /-> ⊢ ((x, y).1, (x, y).2) ∈ F -/ grind
  have hf : Free (K.offDiag ∪ fan u K) r v :=
    free_of_subset (S := insert u K) (fun e => by simp only [mem_union, mem_fan]; /-> e : V × V  ⊢ e ∈ K.offDiag ∨ e.1 = u ∧ e.2 ∈ K → e ∈ insert u K ×ˢ insert u K -/ grind)
      (forall_mem_insert .. |>.2 ⟨mt r.symm' huv, hv⟩)
  rw [e, e, phi_fan_clique hf hv fun x hx y hy n => adj_of_mem (by simp [hx, hy, n]),
    ← phi_fan_congr _ K (join_rel r u v), union_right_idem]
  --> ⊢ (#K + 1) * phi (K.offDiag ∪ fan u K) (join r u v) ≤ (#K + 1) * phi (K.offDiag ∪ fan u K) r
  exact Nat.mul_le_mul_left _ (phi_join_le ..)

theorem two_mul_phi_join_le {k : V} (huv : ¬r u v) (hu : Adj E r u k) (hv : Adj E r v k) :
    2 * phi E (join r u v) ≤ phi E r :=
  mul_phi_join_le_of_clique (K := {k}) huv (by simp) (by simp [hu, hv])

theorem three_mul_phi_join_le {k l : V} (huv : ¬r u v) (uk : Adj E r u k) (vk : Adj E r v k)
    (ul : Adj E r u l) (vl : Adj E r v l) (kl : Adj E r k l) : 3 * phi E (join r u v) ≤ phi E r := by
  by_cases h : k = l
  --> h : k = l
  · have := phi_eq_zero_of_adj kl (h ▸ r.refl' k); have := phi_join_le E r u v; /-> this✝ : phi E r = 0;  this : phi E (join r u v) ≤ phi E r -/ omega
  --> h : ¬k = l
  · simpa [card_pair h] using mul_phi_join_le_of_clique (E := E) (K := {k, l}) huv
      (by simp [kl, kl.symm]) (by simp [*])

/-! ### Orientations as relations -/

theorem exists_height {S : Finset V} {o : S → S → Prop} (ho : ∀ x, ¬Relation.TransGen o x x) :
    ∃ h : V → ℝ, ∀ x y, o x y → h x < h y := by
  classical
  refine ⟨fun x => if hx : x ∈ S then #{z | Relation.TransGen o z ⟨x, hx⟩} else 0, fun x y a => ?_⟩
  --> x y : ↥S;  a : o x y
  --> ⊢ (fun x => if hx : x ∈ S then ↑(#{z | Relation.TransGen o z ⟨x, hx⟩}) else 0) ↑x < (fun x => if hx : x ∈ S then ↑(#{z | Relation.TransGen o z ⟨x, hx⟩}) else 0) ↑y
  simp only [x.2, y.2, dite_true, Nat.cast_lt]
  --> ⊢ #{z | Relation.TransGen o z ⟨↑x, ⋯⟩} < #{z | Relation.TransGen o z ⟨↑y, ⋯⟩}
  refine card_lt_card ((ssubset_iff_of_subset fun z hz => ?_).2 ⟨x, ?_, ?_⟩) <;>
    simp only [mem_filter, mem_univ, true_and] at *
  --> z : ↥S;  hz : Relation.TransGen o z ⟨↑x, ⋯⟩  ⊢ Relation.TransGen o z ⟨↑y, ⋯⟩
  exacts [hz.tail a, .single a, ho x]

theorem card_acyclic {S : Finset V} (hE : E ⊆ S ×ˢ S) :
    Nat.card {o : S → S → Prop // (∀ x y, ((x.1, y.1) ∈ E ∨ (y.1, x.1) ∈ E) ↔ o x y ∨ o y x) ∧
      ∀ x, ¬Relation.TransGen o x x} = phi E ⊥ := by
  let f (A : Finset (V × V)) (x y : S) : Prop := (x.1, y.1) ∈ A ∨ (y.1, x.1) ∈ E \ A
  have key {A h} (a : A ⊆ E) (H : Realizes E A h) (x y : S) :
      f A x y ↔ ((x.1, y.1) ∈ E ∨ (y.1, x.1) ∈ E) ∧ h x < h y := by
    have := H (x, y); have := H (y, x)
    --> this✝ : (↑x, ↑y) ∈ E → ((↑x, ↑y) ∈ A → h (↑x, ↑y).1 < h (↑x, ↑y).2) ∧ ((↑x, ↑y) ∉ A → h (↑x, ↑y).2 < h (↑x, ↑y).1)
    --> this : (↑y, ↑x) ∈ E → ((↑y, ↑x) ∈ A → h (↑y, ↑x).1 < h (↑y, ↑x).2) ∧ ((↑y, ↑x) ∉ A → h (↑y, ↑x).2 < h (↑y, ↑x).1)
    simp only [f]; clear hE; /-> ⊢ (↑x, ↑y) ∈ A ∨ (↑y, ↑x) ∈ E \ A ↔ ((↑x, ↑y) ∈ E ∨ (↑y, ↑x) ∈ E) ∧ h ↑x < h ↑y -/ grind
  rw [phi, ← Nat.card_eq_finsetCard]
  --> ⊢ … = Nat.card ↥(regions E (Flat ⊥))
  refine (Nat.card_eq_of_bijective (fun A : regions E (Flat ⊥) => Subtype.mk (f A.1) ?_) ⟨?_, ?_⟩).symm
  --> A : ↥(regions E (Flat ⊥))
  --> ⊢ (∀ (x y : ↥S), (↑x, ↑y) ∈ E ∨ (↑y, ↑x) ∈ E ↔ f (↑A) x y ∨ f (↑A) y x) ∧ ∀ (x : ↥S), ¬Relation.TransGen (f ↑A) x x
  · obtain ⟨a, h, -, H⟩ := mem_regions.1 A.2
    --> a : ↑A ⊆ E;  h : V → ℝ;  H : Realizes E (↑A) h
    refine ⟨fun x y => ?_, fun x hx => ?_⟩
    --> x y : ↥S  ⊢ (↑x, ↑y) ∈ E ∨ (↑y, ↑x) ∈ E ↔ f (↑A) x y ∨ f (↑A) y x
    · have := H.ne (e := (x, y)); have := H.ne (e := (y, x))
      --> this✝ : (↑x, ↑y) ∈ E → h (↑x, ↑y).1 ≠ h (↑x, ↑y).2;  this : (↑y, ↑x) ∈ E → h (↑y, ↑x).1 ≠ h (↑y, ↑x).2
      rw [key a H, key a H]; clear key hE; /-> ⊢ (↑x, ↑y) ∈ E ∨ (↑y, ↑x) ∈ E ↔ ((↑x, ↑y) ∈ E ∨ (↑y, ↑x) ∈ E) ∧ h ↑x < h ↑y ∨ ((↑y, ↑x) ∈ E ∨ (↑x, ↑y) ∈ E) ∧ h ↑y < h ↑x -/ grind
    --> x : ↥S;  hx : Relation.TransGen (f ↑A) x x  ⊢ False
    · have := hx.lift (p := (· < ·)) (fun x : S => h x) fun x y k => ((key a H x y).1 k).2
      --> this : Function.onFun (Relation.TransGen fun x1 x2 => x1 < x2) (fun x => h ↑x) x x
      rw [Relation.transGen_eq_self] at this
      --> this : Function.onFun (fun x1 x2 => x1 < x2) (fun x => h ↑x) x x
      exact lt_irrefl _ this
  --> ⊢ Function.Injective fun A => ⟨f ↑A, ⋯⟩
  · rintro ⟨A, hA⟩ ⟨B, hB⟩ e
    --> A : Finset (V × V);  hA : A ∈ regions E (Flat ⊥);  B : Finset (V × V);  hB : B ∈ regions E (Flat ⊥)
    --> e : (fun A => ⟨f ↑A, ⋯⟩) ⟨A, hA⟩ = (fun A => ⟨f ↑A, ⋯⟩) ⟨B, hB⟩  ⊢ ⟨A, hA⟩ = ⟨B, hB⟩
    obtain ⟨a, h, -, H⟩ := mem_regions.1 hA
    --> a : A ⊆ E;  h : V → ℝ;  H : Realizes E A h
    obtain ⟨b, g, -, G⟩ := mem_regions.1 hB
    --> b : B ⊆ E;  g : V → ℝ;  G : Realizes E B g
    replace e : f A = f B := congrArg Subtype.val e
    ext ⟨x, y⟩
    --> x y : V  ⊢ (x, y) ∈ ↑⟨A, hA⟩ ↔ (x, y) ∈ ↑⟨B, hB⟩
    by_cases he : (x, y) ∈ E
    --> he : (x, y) ∈ E
    · have m := mem_product.1 (hE he)
      --> m : (x, y).1 ∈ S ∧ (x, y).2 ∈ S
      have := key a H ⟨x, m.1⟩ ⟨y, m.2⟩
      --> this : f A ⟨x, ⋯⟩ ⟨y, ⋯⟩ ↔ ((↑⟨x, ⋯⟩, ↑⟨y, ⋯⟩) ∈ E ∨ (↑⟨y, ⋯⟩, ↑⟨x, ⋯⟩) ∈ E) ∧ h ↑⟨x, ⋯⟩ < h ↑⟨y, ⋯⟩
      rw [e, key b G] at this
      --> this : … ∧ g ↑⟨x, ⋯⟩ < g ↑⟨y, ⋯⟩ ↔ ((↑⟨x, ⋯⟩, ↑⟨y, ⋯⟩) ∈ E ∨ (↑⟨y, ⋯⟩, ↑⟨x, ⋯⟩) ∈ E) ∧ h ↑⟨x, ⋯⟩ < h ↑⟨y, ⋯⟩
      simpa [H.mem_iff he, G.mem_iff he, he] using this.symm
    --> he : (x, y) ∉ E
    · exact iff_of_false (mt (@a _) he) (mt (@b _) he)
  --> ⊢ Function.Surjective fun A => ⟨f ↑A, ⋯⟩
  · rintro ⟨o, a, b⟩
    --> o : ↥S → ↥S → Prop;  a : ∀ (x y : ↥S), (↑x, ↑y) ∈ E ∨ (↑y, ↑x) ∈ E ↔ o x y ∨ o y x
    --> b : ∀ (x : ↥S), ¬Relation.TransGen o x x  ⊢ ∃ a_1, (fun A => ⟨f ↑A, ⋯⟩) a_1 = ⟨o, ⋯⟩
    obtain ⟨h, c⟩ := exists_height b
    --> h : V → ℝ;  c : ∀ (x y : ↥S), o x y → h ↑x < h ↑y
    have H : Realizes E (E.filter fun e => h e.1 < h e.2) h := fun e he => by
      --> e : V × V;  he : e ∈ E
      --> ⊢ (e ∈ {e ∈ E | h e.1 < h e.2} → h e.1 < h e.2) ∧ (e ∉ {e ∈ E | h e.1 < h e.2} → h e.2 < h e.1)
      have m := mem_product.1 (hE he)
      --> m : e.1 ∈ S ∧ e.2 ∈ S
      have := ((a ⟨e.1, m.1⟩ ⟨e.2, m.2⟩).1 (Or.inl he)).imp (c _ _) (c _ _)
      --> this : h ↑⟨e.1, ⋯⟩ < h ↑⟨e.2, ⋯⟩ ∨ h ↑⟨e.2, ⋯⟩ < h ↑⟨e.1, ⋯⟩
      clear key a b c hE; grind
    refine ⟨⟨_, mem_regions.2 ⟨filter_subset .., h, fun _ _ => congrArg h, H⟩⟩, ?_⟩
    --> ⊢ (fun A => ⟨f ↑A, ⋯⟩) ⟨{e ∈ E | h e.1 < h e.2}, ⋯⟩ = ⟨o, ⋯⟩
    ext x y
    --> x y : ↥S  ⊢ ↑((fun A => ⟨f ↑A, ⋯⟩) ⟨{e ∈ E | h e.1 < h e.2}, ⋯⟩) x y ↔ ↑⟨o, ⋯⟩ x y
    have := c x y; have := c y x
    --> this✝ : o x y → h ↑x < h ↑y;  this : o y x → h ↑y < h ↑x
    simp only [key (filter_subset ..) H, a]
    --> ⊢ (o x y ∨ o y x) ∧ h ↑x < h ↑y ↔ o x y
    clear key a b c hE; grind

end General

/-! ### The king's graph -/

open Problem

variable {S T : Finset Site} {p q : Site}

/-- The bonds inside `S`. -/
def kingE (S : Finset Site) : Finset (Site × Site) := (S ×ˢ S).filter fun e => e.2 - e.1 ∈ steps

noncomputable def Z (S : Finset Site) : ℕ := phi (kingE S) ⊥

/-- King adjacency, in a form for `omega`. -/
def King (p q : Site) : Prop :=
  (p.1 ≠ q.1 ∨ p.2 ≠ q.2) ∧ p.1 ≤ q.1 + 1 ∧ q.1 ≤ p.1 + 1 ∧ p.2 ≤ q.2 + 1 ∧ q.2 ≤ p.2 + 1

instance : DecidableRel King := fun _ _ => inferInstanceAs (Decidable (_ ∧ _))

theorem king_iff_steps : King p q ↔ q - p ∈ steps ∨ p - q ∈ steps := by
  simp only [King, steps, mem_insert, mem_singleton, Prod.ext_iff, Prod.fst_sub, Prod.snd_sub]
  --> ⊢ (p.1 ≠ q.1 ∨ p.2 ≠ q.2) ∧ p.1 ≤ q.1 + 1 ∧ q.1 ≤ p.1 + 1 ∧ p.2 ≤ q.2 + 1 ∧ q.2 ≤ p.2 + 1 ↔ (q.1 - p.1 = 1 ∧ q.2 - p.2 = 0 ∨ q.1 - p.1 = 0 ∧ q.2 - p.2 = 1 ∨ q.1 - p.1 = 1 ∧ q.2 - p.2 = 1 ∨ q.1 - p.1 = 1 ∧ q.2 - p.2 = -1) ∨ p.1 - q.1 = 1 ∧ p.2 - q.2 = 0 ∨ p.1 - q.1 = 0 ∧ p.2 - q.2 = 1 ∨ p.1 - q.1 = 1 ∧ p.2 - q.2 = 1 ∨ p.1 - q.1 = 1 ∧ p.2 - q.2 = -1
  omega

theorem King.ne (h : King p q) : p ≠ q := by rintro rfl; /-> h : King p p  ⊢ False -/ simp [King] at h

theorem King.symm (h : King p q) : King q p := by unfold King at *; /-> h : (p.1 ≠ q.1 ∨ p.2 ≠ q.2) ∧ p.1 ≤ q.1 + 1 ∧ q.1 ≤ p.1 + 1 ∧ p.2 ≤ q.2 + 1 ∧ q.2 ≤ p.2 + 1  ⊢ (q.1 ≠ p.1 ∨ q.2 ≠ p.2) ∧ q.1 ≤ p.1 + 1 ∧ p.1 ≤ q.1 + 1 ∧ q.2 ≤ p.2 + 1 ∧ p.2 ≤ q.2 + 1 -/ omega

theorem mem_square {L : ℕ} : p ∈ square L ↔ 0 ≤ p.1 ∧ p.1 < L ∧ 0 ≤ p.2 ∧ p.2 < L := by
  simp [square, and_assoc]

theorem card_square (L : ℕ) : (square L).card = L ^ 2 := by simp [square, sq]

theorem mem_kingE {e : Site × Site} : e ∈ kingE S ↔ e.1 ∈ S ∧ e.2 ∈ S ∧ e.2 - e.1 ∈ steps := by
  simp [kingE, and_assoc]

theorem kingE_subset (S : Finset Site) : kingE S ⊆ S ×ˢ S := filter_subset ..

theorem kingE_mono (h : S ⊆ T) : kingE S ⊆ kingE T :=
  filter_subset_filter _ (product_subset_product h h)

theorem adj_kingE_bot : Adj (kingE S) ⊥ p q ↔ p ∈ S ∧ q ∈ S ∧ King p q := by
  simp only [adj_bot, mem_kingE, king_iff_steps]; /-> ⊢ p ∈ S ∧ q ∈ S ∧ q - p ∈ steps ∨ q ∈ S ∧ p ∈ S ∧ p - q ∈ steps ↔ p ∈ S ∧ q ∈ S ∧ (q - p ∈ steps ∨ p - q ∈ steps) -/ tauto

theorem adj_kingE {r : Setoid Site} (hp : p ∈ S) (hq : q ∈ S) (h : King p q) : Adj (kingE S) r p q :=
  (adj_kingE_bot.2 ⟨hp, hq, h⟩).mono subset_rfl bot_le

theorem of_mem_kingE {e : Site × Site} (h : e ∈ kingE S) : e.1 ∈ S ∧ e.2 ∈ S ∧ King e.1 e.2 :=
  adj_kingE_bot.1 (adj_of_mem h)

theorem count_eq (L : ℕ) : Problem.count L = Z (square L) := by
  have (x y : square L) : (grid L).Adj x y ↔
      (x.1, y.1) ∈ kingE (square L) ∨ (y.1, x.1) ∈ kingE (square L) := by
    rw [← adj_bot, adj_kingE_bot, grid, SimpleGraph.fromRel_adj, ← king_iff_steps]
    --> ⊢ x ≠ y ∧ King ↑x ↑y ↔ ↑x ∈ square L ∧ ↑y ∈ square L ∧ King ↑x ↑y
    exact ⟨fun h => ⟨x.2, y.2, h.2⟩, fun h => ⟨fun e => h.2.2.ne (congrArg _ e), h.2.2⟩⟩
  simp only [Problem.count, this]
  --> ⊢ Nat.card { arrow // (∀ (x y : ↥(square L)), (↑x, ↑y) ∈ kingE (square L) ∨ (↑y, ↑x) ∈ kingE (square L) ↔ arrow x y ∨ arrow y x) ∧ ∀ (x : ↥(square L)), ¬Relation.TransGen arrow x x } = Z (square L)
  exact card_acyclic (kingE_subset _)

/-- Adding a site adds the fan to its neighbours. -/
theorem phi_kingE_insert (S : Finset Site) (v : Site) (r : Setoid Site) :
    phi (kingE (insert v S)) r = phi (kingE S ∪ fan v (S.filter (King v))) r := by
  refine phi_congr_adj (fun ⟨p, q⟩ he => ?_) (forall_mem_union.2 ⟨fun e he => ?_, fun e he => ?_⟩)
  --> x✝ : Site × Site;  p q : Site;  he : (p, q) ∈ kingE (insert v S)
  --> ⊢ Adj (kingE S ∪ fan v (filter (King v) S)) r (p, q).1 (p, q).2
  · obtain ⟨a, b, c⟩ := of_mem_kingE he
    --> a : (p, q).1 ∈ insert v S;  b : (p, q).2 ∈ insert v S;  c : King (p, q).1 (p, q).2
    simp only [mem_insert] at a b c
    --> c : King p q;  a : p = v ∨ p ∈ S;  b : q = v ∨ q ∈ S
    rcases a with rfl | a <;> rcases b with rfl | b
    --> c : King q q;  he : (q, q) ∈ kingE (insert q S)
    --> ⊢ Adj (kingE S ∪ fan q (filter (King q) S)) r (q, q).1 (q, q).2
    · exact absurd rfl c.ne
    --> he : (p, q) ∈ kingE (insert p S);  b : q ∈ S
    --> ⊢ Adj (kingE S ∪ fan p (filter (King p) S)) r (p, q).1 (p, q).2
    · exact adj_of_mem (by simp [mem_fan, b, c])
    --> a : p ∈ S;  he : (p, q) ∈ kingE (insert q S)
    --> ⊢ Adj (kingE S ∪ fan q (filter (King q) S)) r (p, q).1 (p, q).2
    · exact adj_of_mem' (by simp [mem_fan, a, c.symm])
    --> a : p ∈ S;  b : q ∈ S
    · exact (adj_kingE a b c).mono subset_union_left le_rfl
  --> e : Site × Site;  he : e ∈ kingE S  ⊢ Adj (kingE (insert v S)) r e.1 e.2
  · exact adj_of_mem (kingE_mono (subset_insert ..) he)
  --> e : Site × Site;  he : e ∈ fan v (filter (King v) S)  ⊢ Adj (kingE (insert v S)) r e.1 e.2
  · rw [mem_fan, mem_filter] at he
    --> he : e.1 = v ∧ e.2 ∈ S ∧ King v e.2
    exact adj_kingE (by simp [he]) (by simp [he]) (by simp [he])

/-- Symmetries of the lattice. -/
theorem phi_kingE_image {f : Site → Site} (hf : ∀ p q, King (f p) (f q) ↔ King p q) (S : Finset Site)
    (r : Setoid Site) : phi (kingE (S.image f)) r = phi (kingE S) (r.comap f) := by
  rw [← phi_image f]
  --> ⊢ phi (kingE (image f S)) r = phi (image (Prod.map f f) (kingE S)) r
  refine phi_congr_adj (fun ⟨p, q⟩ he => ?_) (forall_mem_image.2 fun e he => ?_) <;>
    obtain ⟨a, b, c⟩ := of_mem_kingE he
  --> x✝ : Site × Site;  p q : Site;  he : (p, q) ∈ kingE (image f S);  a : (p, q).1 ∈ image f S
  --> b : (p, q).2 ∈ image f S;  c : King (p, q).1 (p, q).2
  --> ⊢ Adj (image (Prod.map f f) (kingE S)) r (p, q).1 (p, q).2
  · simp only [mem_image] at a b c
    --> c : King p q;  a : ∃ a ∈ S, f a = p;  b : ∃ a ∈ S, f a = q
    obtain ⟨p, a, rfl⟩ := a
    --> a : p ∈ S;  he : (f p, q) ∈ kingE (image f S);  c : King (f p) q
    --> ⊢ Adj (image (Prod.map f f) (kingE S)) r (f p, q).1 (f p, q).2
    obtain ⟨q, b, rfl⟩ := b
    --> b : q ∈ S;  he : (f p, f q) ∈ kingE (image f S);  c : King (f p) (f q)
    --> ⊢ Adj (image (Prod.map f f) (kingE S)) r (f p, f q).1 (f p, f q).2
    rcases adj_bot.1 (adj_kingE a b ((hf p q).1 c)) with h | h
    --> h : (p, q) ∈ kingE S
    exacts [adj_of_mem (mem_image_of_mem _ h), adj_of_mem' (mem_image_of_mem _ h)]
  --> e : Site × Site;  he : e ∈ kingE S;  a : e.1 ∈ S;  b : e.2 ∈ S;  c : King e.1 e.2
  --> ⊢ Adj (kingE (image f S)) r (Prod.map f f e).1 (Prod.map f f e).2
  · exact adj_kingE (mem_image_of_mem f a) (mem_image_of_mem f b) ((hf ..).2 c)

theorem Z_image {f : Site → Site} (hi : f.Injective) (hf : ∀ p q, King (f p) (f q) ↔ King p q)
    (S : Finset Site) : Z (S.image f) = Z S := by
  rw [Z, phi_kingE_image hf, ← phi_image f, phi_image_bot hi, Z]

theorem king_add (t p q : Site) : King (p + t) (q + t) ↔ King p q := by
  simp only [King, Prod.fst_add, Prod.snd_add]; /-> ⊢ (p.1 + t.1 ≠ q.1 + t.1 ∨ p.2 + t.2 ≠ q.2 + t.2) ∧ p.1 + t.1 ≤ q.1 + t.1 + 1 ∧ q.1 + t.1 ≤ p.1 + t.1 + 1 ∧ p.2 + t.2 ≤ q.2 + t.2 + 1 ∧ q.2 + t.2 ≤ p.2 + t.2 + 1 ↔ (p.1 ≠ q.1 ∨ p.2 ≠ q.2) ∧ p.1 ≤ q.1 + 1 ∧ q.1 ≤ p.1 + 1 ∧ p.2 ≤ q.2 + 1 ∧ q.2 ≤ p.2 + 1 -/ omega

theorem Z_translate (S : Finset Site) (t : Site) : Z (S.image (· + t)) = Z S :=
  Z_image (add_left_injective t) (king_add t) S

@[simp] theorem Z_empty : Z ∅ = 1 := phi_empty ⊥

theorem Z_mono (h : S ⊆ T) : Z S ≤ Z T :=
  phi_mono (kingE_mono h) fun _ he => (of_mem_kingE (mem_sdiff.1 he).1).2.2.ne

theorem one_le_Z (S : Finset Site) : 1 ≤ Z S := Z_empty ▸ Z_mono (empty_subset S)

theorem Z_pos (S : Finset Site) : (0 : ℝ) < Z S := Nat.cast_pos.2 (one_le_Z S)

theorem card_filter_king (S : Finset Site) (v : Site) : (S.filter (King v)).card ≤ 8 := by
  refine (card_le_card_of_injOn (t := steps ∪ steps.image (-·)) (· - v) (fun p hp => ?_)
    sub_left_injective.injOn).trans (by decide)
  --> p : Site;  hp : p ∈ ↑(filter (King v) S)  ⊢ (fun x => x - v) p ∈ ↑(steps ∪ image (fun x => -x) steps)
  exact mem_union.2 ((king_iff_steps.1 (mem_filter.1 hp).2).imp_right
    fun h => mem_image.2 ⟨_, h, neg_sub ..⟩)

theorem phi_kingE_insert_le (S : Finset Site) (v : Site) (r : Setoid Site) :
    phi (kingE (insert v S)) r ≤ 256 * phi (kingE S) r := by
  rw [phi_kingE_insert]
  --> ⊢ phi (kingE S ∪ fan v (filter (King v) S)) r ≤ 256 * phi (kingE S) r
  refine (phi_union_le ..).trans (Nat.mul_le_mul_right _ (Nat.pow_le_pow_right two_pos (j := 8) ?_))
  --> ⊢ #(fan v (filter (King v) S)) ≤ 8
  simpa [fan] using card_filter_king S v

theorem phi_kingE_union_le (S T : Finset Site) (r : Setoid Site) :
    phi (kingE (S ∪ T)) r ≤ 256 ^ T.card * phi (kingE S) r := by
  induction T using Finset.induction with
  --> ⊢ phi (kingE (S ∪ ∅)) r ≤ 256 ^ #∅ * phi (kingE S) r
  | empty => simp
  | insert v T hv ih =>
    --> v : Site;  hv : v ∉ T;  ih : phi (kingE (S ∪ T)) r ≤ 256 ^ #T * phi (kingE S) r
    --> ⊢ phi (kingE (S ∪ insert v T)) r ≤ 256 ^ #(insert v T) * phi (kingE S) r
    rw [union_insert, card_insert_of_notMem hv, pow_succ', mul_assoc]
    --> ⊢ phi (kingE (insert v (S ∪ T))) r ≤ 256 * (256 ^ #T * phi (kingE S) r)
    exact (phi_kingE_insert_le ..).trans (by omega)

theorem Z_insert_le (S : Finset Site) (v : Site) : Z (insert v S) ≤ 256 * Z S :=
  phi_kingE_insert_le ..

theorem Z_union_le (S T : Finset Site) : Z (S ∪ T) ≤ 256 ^ T.card * Z S := phi_kingE_union_le ..

theorem log_Z_nonneg (S : Finset Site) : 0 ≤ Real.log (Z S) := Real.log_natCast_nonneg _

theorem log_Z_mono (h : S ⊆ T) : Real.log (Z S) ≤ Real.log (Z T) :=
  Real.log_le_log (Z_pos S) (Nat.cast_le.2 (Z_mono h))

theorem log_Z_le_add (S T : Finset Site) : Real.log (Z T) ≤ Real.log (Z S) + 6 * (T \ S).card := by
  have h : Z T ≤ 256 ^ (T \ S).card * Z S := (Z_mono (by simp)).trans (Z_union_le ..)
  have h := Real.log_le_log (Z_pos T) (Nat.cast_le.2 h)
  --> h : Real.log ↑(Z T) ≤ Real.log ↑(256 ^ #(T \ S) * Z S)
  rw [Nat.cast_mul, Real.log_mul (by positivity) (Z_pos S).ne', Nat.cast_pow, Real.log_pow,
    show ((256 : ℕ) : ℝ) = 2 ^ 8 by norm_num, Real.log_pow] at h
  --> h : Real.log ↑(Z T) ≤ ↑(#(T \ S)) * (↑8 * Real.log 2) + Real.log ↑(Z S)
  push_cast at h
  --> h : Real.log ↑(Z T) ≤ ↑(#(T \ S)) * (8 * Real.log 2) + Real.log ↑(Z S)
  nlinarith [Real.log_two_lt_d9, (T \ S).card.cast_nonneg (α := ℝ)]

theorem log_Z_le (S : Finset Site) : Real.log (Z S) ≤ 6 * S.card := by simpa using log_Z_le_add ∅ S

/-! ### Closing lemmas -/

open Filter

theorem tendsto_add_div (b C : ℝ) : Tendsto (fun L : ℕ => b + C / L) atTop (nhds b) := by
  simpa using (tendsto_const_div_atTop_nhds_zero_nat C).const_add b

theorem upper_of_log_Z {b : ℝ}
    (h : ∃ C : ℝ, ∀ᶠ L : ℕ in atTop, Real.log (Z (square L)) ≤ b * (L : ℝ) ^ 2 + C * L) : Upper b := by
  obtain ⟨C, h⟩ := h
  --> C : ℝ;  h : ∀ᶠ (L : ℕ) in atTop, Real.log ↑(Z (square L)) ≤ b * ↑L ^ 2 + C * ↑L
  refine (limsup_le_limsup ?_ (isCoboundedUnder_le_of_le _ (x := 0) fun L => by positivity)
    (tendsto_add_div b C).isBoundedUnder_le).trans (tendsto_add_div b C).limsup_eq.le
  --> ⊢ (fun L => Real.log ↑(count L) / ↑L ^ 2) ≤ᶠ[atTop] fun L => b + C / ↑L
  filter_upwards [h, eventually_gt_atTop 0] with L h hL
  --> L : ℕ;  h : Real.log ↑(Z (square L)) ≤ b * ↑L ^ 2 + C * ↑L;  hL : 0 < L
  --> ⊢ Real.log ↑(count L) / ↑L ^ 2 ≤ b + C / ↑L
  rw [count_eq, div_le_iff₀ (by positivity)]
  --> ⊢ Real.log ↑(Z (square L)) ≤ (b + C / ↑L) * ↑L ^ 2
  exact h.trans_eq (by field_simp)

theorem lower_of_log_Z {b : ℝ}
    (h : ∃ C : ℝ, ∀ᶠ L : ℕ in atTop, b * (L : ℝ) ^ 2 - C * L ≤ Real.log (Z (square L))) : Lower b := by
  obtain ⟨C, h⟩ := h
  --> C : ℝ;  h : ∀ᶠ (L : ℕ) in atTop, b * ↑L ^ 2 - C * ↑L ≤ Real.log ↑(Z (square L))
  refine (tendsto_add_div b (-C)).limsup_eq.ge.trans (limsup_le_limsup ?_
    (tendsto_add_div b (-C)).isCoboundedUnder_le (isBoundedUnder_of ⟨6, fun L => ?_⟩))
  --> ⊢ (fun L => b + -C / ↑L) ≤ᶠ[atTop] fun L => Real.log ↑(count L) / ↑L ^ 2
  · filter_upwards [h, eventually_gt_atTop 0] with L h hL
    --> L : ℕ;  h : b * ↑L ^ 2 - C * ↑L ≤ Real.log ↑(Z (square L));  hL : 0 < L
    --> ⊢ b + -C / ↑L ≤ Real.log ↑(count L) / ↑L ^ 2
    rw [count_eq, le_div_iff₀ (by positivity)]
    --> ⊢ (b + -C / ↑L) * ↑L ^ 2 ≤ Real.log ↑(Z (square L))
    exact le_trans (le_of_eq (by field_simp; ring)) h
  --> L : ℕ  ⊢ Real.log ↑(count L) / ↑L ^ 2 ≤ 6
  · refine div_le_of_le_mul₀ (by positivity) (by positivity) ?_
    --> ⊢ Real.log ↑(count L) ≤ 6 * ↑L ^ 2
    simpa [count_eq, card_square] using log_Z_le (square L)

end AO

end

section -- Low.Sis

/-! Random elimination of plaquettes: the importance weight times the count of what is left is a supermartingale. -/
namespace Low
open Finset AO
open scoped BigOperators

variable {V A ι : Type} [DecidableEq V] [Fintype A] [Nonempty A] [Fintype ι] [DecidableEq ι]

@[reducible] def act (r : Setoid V) (q : ℕ → V) (m : ℕ) : Setoid V := join (join r (q 0) (q (m % 4))) (q 2) (q (2 + m / 4))
def Apart (r : Setoid V) (q : ℕ → V) : Prop :=
  ¬r (q 0) (q 1) ∧ ¬r (q 0) (q 2) ∧ ¬r (q 0) (q 3) ∧ ¬r (q 1) (q 2) ∧ ¬r (q 1) (q 3) ∧ ¬r (q 2) (q 3)
def edges (q : ℕ → V) : Finset (V × V) := {(q 0, q 1), (q 0, q 2), (q 0, q 3), (q 2, q 3)}

theorem gate {r : Setoid V} {q : ℕ → V} (h : Apart r q) (E) : ∑ m ∈ range 8, phi E (act r q m) ≤ phi (edges q ∪ E) r := by
  simp only [Apart, ← Quotient.eq (r := r)] at h
  --> h : ¬⟦q 0⟧ = ⟦q 1⟧ ∧ ¬⟦q 0⟧ = ⟦q 2⟧ ∧ ¬⟦q 0⟧ = ⟦q 3⟧ ∧ ¬⟦q 1⟧ = ⟦q 2⟧ ∧ ¬⟦q 1⟧ = ⟦q 3⟧ ∧ ¬⟦q 2⟧ = ⟦q 3⟧
  have le {E : Finset (V × V)} {r : Setoid V} {u v} (h : ¬r u v) : phi E r ≤ phi (insert (u, v) E) r := by rw [phi_insert _ h]; /-> ⊢ phi E r ≤ phi E r + phi E (join r u v) -/ omega
  simp only [edges, insert_union, singleton_union]
  --> ⊢ ∑ m ∈ range 8, phi E (act r q m) ≤ phi (insert (q 0, q 1) (insert (q 0, q 2) (insert (q 0, q 3) (insert (q 2, q 3) E)))) r
  grw [phi_insert (r := r), phi_insert (r := r), phi_insert (r := r), ← le (u := q 0) (v := q 2),
    ← le (u := q 0) (r := join r _ (q 2)), ← le (u := q 0), phi_insert, phi_insert, phi_insert, phi_insert]
  --> ⊢ ∑ m ∈ range 8, phi E (act r q m) ≤ phi E r + phi E (join r (q 2) (q 3)) + (phi E (join r (q 0) (q 3)) + phi E (join (join r (q 0) (q 3)) (q 2) (q 3))) + (phi E (join r (q 0) (q 2)) + phi E (join (join r (q 0) (q 2)) (q 2) (q 3))) + (phi E (join r (q 0) (q 1)) + phi E (join (join r (q 0) (q 1)) (q 2) (q 3)))
  · simp [sum_range_succ, act, join_eq_self (Setoid.refl' _ _)]
    omega
  --> ⊢ ¬(join r (q 0) (q 1)) (q 2) (q 3)
  all_goals clear le; (try rw [join_iff]); simp only [← Quotient.eq (r := r)]; grind

@[reducible] def hist (q : ℕ → ℕ → V) (c : ℕ → ℕ) : ℕ → Setoid V
  | 0 => ⊥
  | t + 1 => act (hist q c t) (q t) (c t % 8)

def Fair (wt : ℕ → ℝ) (F : A → ℕ) : Prop := ∀ m < 8, 𝔼 a, (if F a % 8 = m then wt (F a) else 0) ≤ 1

omit [Nonempty A] in
theorem Fair.le {wt} {F : A → ℕ} (h : Fair wt F) (g : ℕ → ℕ) : 𝔼 a, wt (F a) * g (F a % 8) ≤ (∑ m ∈ range 8, g m : ℕ) := by
  rw [Nat.cast_sum]
  --> ⊢ 𝔼 a, wt (F a) * ↑(g (F a % 8)) ≤ ∑ x ∈ range 8, ↑(g x)
  refine le_of_eq_of_le ?_ (sum_le_sum fun m hm => mul_le_of_le_one_left (by simp) (h m (mem_range.1 hm)))
  --> ⊢ 𝔼 a, wt (F a) * ↑(g (F a % 8)) = ∑ i ∈ range 8, (𝔼 a, if F a % 8 = i then wt (F a) else 0) * ↑(g i)
  simp [expect_mul, ← expect_sum_comm, Nat.mod_lt]

theorem resample (i : ι) (f : (ι → A) → ℝ) : 𝔼 x, f x = 𝔼 x, 𝔼 a, f (Function.update x i a) := by
  have : Function.Involutive fun p : (ι → A) × A => (Function.update p.1 i p.2, p.1 i) := fun p => by simp
  have := Fintype.expect_bijective _ this.bijective _ (fun p => f p.1) fun _ => rfl
  --> this : 𝔼 i_1, f (Function.update i_1.1 i i_1.2, i_1.1 i).1 = 𝔼 i, f i.1
  simpa [← univ_product_univ, expect_product] using this.symm

open Classical in
theorem sis {wt : ℕ → ℝ} (w0 : ∀ e, 0 ≤ wt e) (q : ℕ → ℕ → V) (c : (ι → A) → ℕ → ℕ) (T : ℕ)
    (h : ∀ t < T, ∃ i, ∀ x, (∀ a, ∀ s < t, c (Function.update x i a) s = c x s) ∧ Fair wt fun a => c (Function.update x i a) t) (E) :
    𝔼 x, (∏ t ∈ range T, if Apart (hist q (c x) t) (q t) then wt (c x t) else 0) * phi E (hist q (c x) T) ≤
      phi ((range T).biUnion (fun t => edges (q t)) ∪ E) ⊥ := by
  induction T generalizing E with
  --> h : ∀ t < 0, ∃ i, ∀ (x : ι → A), (∀ (a : A), ∀ s < t, c (Function.update x i a) s = c x s) ∧ Fair wt fun a => c (Function.update x i a) t
  --> ⊢ 𝔼 x, (∏ t ∈ range 0, …) * ↑(phi E (hist q (c x) 0)) ≤ ↑(phi (((range 0).biUnion fun t => edges (q t)) ∪ E) ⊥)
  | zero => simp [hist]
  | succ T ih =>
    --> ih : (∀ t < T, ∃ i, ∀ (x : ι → A), (∀ (a : A), ∀ s < t, c (Function.update x i a) s = c x s) ∧ Fair wt fun a => c (Function.update x i a) t) → ∀ (E : Finset (V × V)), 𝔼 x, (∏ t ∈ range T, if Apart (hist q (c x) t) (q t) then wt (c x t) else 0) * ↑(phi E (hist q (c x) T)) ≤ ↑(phi (((range T).biUnion fun t => edges (q t)) ∪ E) ⊥)
    --> h : ∀ t < T + 1, …
    --> ⊢ 𝔼 x, (∏ t ∈ range (T + 1), …) * ↑(phi E (hist q (c x) (T + 1))) ≤ ↑(phi (((range (T + 1)).biUnion fun t => edges (q t)) ∪ E) ⊥)
    obtain ⟨i, hi⟩ := h T (by simp)
    --> i : ι
    --> hi : ∀ (x : ι → A), (∀ (a : A), ∀ s < T, c (Function.update x i a) s = c x s) ∧ Fair wt fun a => c (Function.update x i a) T
    conv_rhs => rw [range_add_one, biUnion_insert, union_comm (edges _), union_assoc]
    --> ⊢ … ≤ ↑(phi (((range T).biUnion fun t => edges (q t)) ∪ (edges (q T) ∪ E)) ⊥)
    refine le_trans ?_ (ih (fun t ht => h t (by omega)) _)
    --> ⊢ … ≤ 𝔼 x, (∏ t ∈ range T, if Apart (hist q (c x) t) (q t) then wt (c x t) else 0) * ↑(phi (edges (q T) ∪ E) (hist q (c x) T))
    rw [resample i]
    --> ⊢ 𝔼 x, 𝔼 a, (∏ t ∈ range (T + 1), if Apart (hist q (c (Function.update x i a)) t) (q t) then wt (c (Function.update x i a) t) else 0) * ↑(phi E (hist q (c (Function.update x i a)) (T + 1))) ≤ …
    refine expect_le_expect fun x _ => ?_
    --> x : ι → A;  x✝ : x ∈ univ
    --> ⊢ 𝔼 a, (∏ t ∈ range (T + 1), if Apart (hist q (c (Function.update x i a)) t) (q t) then wt (c (Function.update x i a) t) else 0) * ↑(phi E (hist q (c (Function.update x i a)) (T + 1))) ≤ (∏ t ∈ range T, if Apart (hist q (c x) t) (q t) then wt (c x t) else 0) * ↑(phi (edges (q T) ∪ E) (hist q (c x) T))
    obtain ⟨past, fair⟩ := hi x
    --> past : ∀ (a : A), ∀ s < T, c (Function.update x i a) s = c x s
    --> fair : Fair wt fun a => c (Function.update x i a) T
    have e a s (hs : s ≤ T) : hist q (c (Function.update x i a)) s = hist q (c x) s := by
      induction s with
      --> hs : 0 ≤ T  ⊢ hist q (c (Function.update x i a)) 0 = hist q (c x) 0
      | zero => rfl
      --> ih : s ≤ T → hist q (c (Function.update x i a)) s = hist q (c x) s;  hs : s + 1 ≤ T
      --> ⊢ hist q (c (Function.update x i a)) (s + 1) = hist q (c x) (s + 1)
      | succ s ih => rw [hist, ih (by omega), past a s hs]
    conv_lhs =>
      --> | 𝔼 a, (∏ t ∈ range (T + 1), if Apart (hist q (c (Function.update x i a)) t) (q t) then wt (c (Function.update x i a) t) else 0) * ↑(phi E (hist q (c (Function.update x i a)) (T + 1)))
      enter [2, a]
      --> a : A
      rw [prod_range_succ, hist, e a T le_rfl, mul_assoc,
        prod_congr rfl fun s hs => by rw [e a s (mem_range.1 hs).le, past a s (mem_range.1 hs)]]
    --> ⊢ 𝔼 a, (∏ s ∈ range T, if Apart (hist q (c x) s) (q s) then wt (c x s) else 0) * ((if Apart (hist q (c x) T) (q T) then wt (c (Function.update x i a) T) else 0) * ↑(phi E (act (hist q (c x) T) (q T) (c (Function.update x i a) T % 8)))) ≤ …
    rw [← mul_expect]
    --> ⊢ … * 𝔼 i_1, (if Apart (hist q (c x) T) (q T) then wt (c (Function.update x i i_1) T) else 0) * ↑(phi E (act (hist q (c x) T) (q T) (c (Function.update x i i_1) T % 8))) ≤ …
    refine mul_le_mul_of_nonneg_left ?_ (prod_nonneg fun _ _ => ite_nonneg (w0 _) le_rfl)
    --> ⊢ 𝔼 i_1, (if Apart (hist q (c x) T) (q T) then wt (c (Function.update x i i_1) T) else 0) * ↑(phi E (act (hist q (c x) T) (q T) (c (Function.update x i i_1) T % 8))) ≤ ↑(phi (edges (q T) ∪ E) (hist q (c x) T))
    split_ifs with ap
    --> ap : Apart (hist q (c x) T) (q T)  ⊢ 𝔼 i_1, wt (c (Function.update x i i_1) T) * … ≤ …
    · exact (fair.le fun m => phi E (act (hist q (c x) T) (q T) m)).trans (Nat.cast_le.2 (gate ap E))
    --> ap : ¬Apart (hist q (c x) T) (q T)  ⊢ 𝔼 i_1, 0 * … ≤ …
    · simp

end Low

end

section -- Ins.Tile

/-! Bounds on `value` from diagonal rectangles. -/
namespace Ins
open AO Finset Problem

theorem phi_union_le_mul (E F : Finset (Site × Site)) (r : Setoid Site) :
    phi (E ∪ F) r ≤ phi E r * phi F ⊥ := by
  induction E using Finset.induction generalizing r with
  --> ⊢ phi (∅ ∪ F) r ≤ phi ∅ r * phi F ⊥
  | empty => simpa using phi_anti F bot_le
  | insert e E _ ih =>
    --> e : Site × Site;  a✝ : e ∉ E;  ih : ∀ (r : Setoid Site), phi (E ∪ F) r ≤ phi E r * phi F ⊥
    --> ⊢ phi (insert e E ∪ F) r ≤ phi (insert e E) r * phi F ⊥
    obtain ⟨u, v⟩ := e
    --> u v : Site;  a✝ : (u, v) ∉ E  ⊢ phi (insert (u, v) E ∪ F) r ≤ phi (insert (u, v) E) r * phi F ⊥
    by_cases h : r u v
    --> h : r u v
    · simp [phi_insert_of_rel _ h]
    --> h : ¬r u v
    · rw [insert_union, phi_insert _ h, phi_insert _ h, add_mul]
      --> ⊢ phi (E ∪ F) r + phi (E ∪ F) (join r u v) ≤ phi E r * phi F ⊥ + phi E (join r u v) * phi F ⊥
      exact add_le_add (ih _) (ih _)

theorem mul_le_phi_union {S : Finset Site} {E F : Finset (Site × Site)} (hE : E ⊆ S ×ˢ S)
    (hF : ∀ x ∈ ends F, x ∉ S) (r : Setoid Site) (hr : ∀ x y, r x y → x = y ∨ x ∈ S) :
    phi E r * phi F ⊥ ≤ phi (E ∪ F) r := by
  induction E using Finset.induction generalizing r with
  --> hE : ∅ ⊆ S ×ˢ S  ⊢ phi ∅ r * phi F ⊥ ≤ phi (∅ ∪ F) r
  | empty => simpa using phi_anti_ends (r' := ⊥) fun x hx y _ h => (hr x y h).resolve_right (hF x hx)
  | insert e E _ ih =>
    --> e : Site × Site;  a✝ : e ∉ E
    --> ih : E ⊆ S ×ˢ S → ∀ (r : Setoid Site), (∀ (x y : Site), r x y → x = y ∨ x ∈ S) → phi E r * phi F ⊥ ≤ phi (E ∪ F) r
    --> hE : insert e E ⊆ S ×ˢ S  ⊢ phi (insert e E) r * phi F ⊥ ≤ phi (insert e E ∪ F) r
    obtain ⟨u, v⟩ := e
    --> u v : Site;  a✝ : (u, v) ∉ E;  hE : insert (u, v) E ⊆ S ×ˢ S
    --> ⊢ phi (insert (u, v) E) r * phi F ⊥ ≤ phi (insert (u, v) E ∪ F) r
    rw [insert_subset_iff, mem_product] at hE
    --> hE : ((u, v).1 ∈ S ∧ (u, v).2 ∈ S) ∧ E ⊆ S ×ˢ S
    by_cases h : r u v
    --> h : r u v
    · simp [phi_insert_of_rel _ h]
    --> h : ¬r u v
    · rw [insert_union, phi_insert _ h, phi_insert _ h, add_mul]
      --> ⊢ phi E r * phi F ⊥ + phi E (join r u v) * phi F ⊥ ≤ phi (E ∪ F) r + phi (E ∪ F) (join r u v)
      refine add_le_add (ih hE.2 _ hr) (ih hE.2 _ fun x y k => ?_)
      --> x y : Site;  k : (join r u v) x y  ⊢ x = y ∨ x ∈ S
      rcases k with k | ⟨k, -⟩ | ⟨k, -⟩ <;> have := hr _ _ k <;> clear ih hr hF <;> grind

theorem Z_mul_le {S T : Finset Site} (h : Disjoint S T) : Z S * Z T ≤ Z (S ∪ T) :=
  (mul_le_phi_union (kingE_subset S)
    (fun _ hx => disjoint_right.1 h (ends_subset_iff.2 (kingE_subset T) hx)) ⊥ fun _ _ => .inl).trans <|
  phi_mono (union_subset (kingE_mono subset_union_left) (kingE_mono subset_union_right))
    fun _ he => (of_mem_kingE (mem_sdiff.1 he).1).2.2.ne

noncomputable def tile (W H : ℕ) : Finset Site :=
  (Ico (0 : ℤ) W ×ˢ Ico (0 : ℤ) (2 * H : ℕ)).image fun p => (p.1 + (p.2 + 1) / 2, p.2 / 2 - p.1)

variable {W H k i L : ℕ} {p q : Site}

theorem mem_tile : p ∈ tile W H ↔
    0 ≤ p.1 - p.2 ∧ p.1 - p.2 < 2 * W ∧ 0 ≤ p.1 + p.2 ∧ p.1 + p.2 < 2 * H := by
  simp only [tile, mem_image, mem_product, mem_Ico, Prod.ext_iff]
  --> ⊢ (∃ a, ((0 ≤ a.1 ∧ a.1 < ↑W) ∧ 0 ≤ a.2 ∧ a.2 < ↑(2 * H)) ∧ a.1 + (a.2 + 1) / 2 = p.1 ∧ a.2 / 2 - a.1 = p.2) ↔ …
  exact ⟨fun ⟨a, h⟩ => by omega, fun h => ⟨((p.1 - p.2) / 2, p.1 + p.2), by omega⟩⟩

theorem card_tile : (tile W H).card = W * (2 * H) := by
  rw [tile, card_image_of_injective _ fun a b => by simp only [Prod.ext_iff]; /-> a b : ℤ × ℤ  ⊢ a.1 + (a.2 + 1) / 2 = b.1 + (b.2 + 1) / 2 ∧ a.2 / 2 - a.1 = b.2 / 2 - b.1 → a.1 = b.1 ∧ a.2 = b.2 -/ omega]
  --> ⊢ #(Ico 0 ↑W ×ˢ Ico 0 ↑(2 * H)) = W * (2 * H)
  simp only [card_product, Int.card_Ico, sub_zero, Int.toNat_natCast]

/-- What remains with `k` sweeps to go and the kink at `i`. -/
noncomputable def reg (W k i : ℕ) : Finset Site :=
  (Icc (-1 : ℤ) (W + k + 1) ×ˢ Icc (-W : ℤ) (k + 1)).filter fun p =>
    -1 ≤ p.1 - p.2 ∧ p.1 - p.2 ≤ 2 * W ∧ p.1 + p.2 ≤ k + 1 ∧ 0 ≤ p.1 + p.2 ∧ (0 < p.1 + p.2 ∨ i ≤ p.1)

theorem mem_reg : p ∈ reg W k i ↔
    -1 ≤ p.1 - p.2 ∧ p.1 - p.2 ≤ 2 * W ∧ p.1 + p.2 ≤ k + 1 ∧ 0 ≤ p.1 + p.2 ∧ (0 < p.1 + p.2 ∨ i ≤ p.1) := by
  simp only [reg, mem_filter, mem_product, mem_Icc]
  --> ⊢ ((-1 ≤ p.1 ∧ p.1 ≤ ↑W + ↑k + 1) ∧ -↑W ≤ p.2 ∧ p.2 ≤ ↑k + 1) ∧ … ↔ -1 ≤ p.1 - p.2 ∧ p.1 - p.2 ≤ 2 * ↑W ∧ p.1 + p.2 ≤ ↑k + 1 ∧ 0 ≤ p.1 + p.2 ∧ (0 < p.1 + p.2 ∨ ↑i ≤ p.1)
  omega

def base (W H : ℕ) (q : Site) : Site := (W * q.1 + H * q.2, H * q.2 - W * q.1)
def cell (W H : ℕ) (p : Site) : Site := ((p.1 - p.2) / (2 * W), (p.1 + p.2) / (2 * H))
noncomputable def tileAt (W H : ℕ) (q : Site) : Finset Site := (tile W H).image (· + base W H q)

theorem mem_shift {S : Finset Site} : p ∈ S.image (· + q) ↔ p - q ∈ S := by simp [sub_eq_add_neg]

section
variable (hW : 0 < W) (hH : 0 < H)
include hW hH

theorem mem_tileAt : p ∈ tileAt W H q ↔ cell W H p = q := by
  rw [tileAt, mem_shift, mem_tile, Prod.ext_iff, cell, Int.ediv_eq_iff_of_pos (by omega),
    Int.ediv_eq_iff_of_pos (by omega)]
  --> ⊢ 0 ≤ (p - base W H q).1 - (p - base W H q).2 ∧ (p - base W H q).1 - (p - base W H q).2 < 2 * ↑W ∧ 0 ≤ (p - base W H q).1 + (p - base W H q).2 ∧ (p - base W H q).1 + (p - base W H q).2 < 2 * ↑H ↔ (q.1 * (2 * ↑W) ≤ p.1 - p.2 ∧ p.1 - p.2 < q.1 * (2 * ↑W) + 2 * ↑W) ∧ q.2 * (2 * ↑H) ≤ p.1 + p.2 ∧ p.1 + p.2 < q.2 * (2 * ↑H) + 2 * ↑H
  simp only [base, Prod.fst_sub, Prod.snd_sub, mul_comm q.1, mul_comm q.2, mul_assoc]
  --> ⊢ 0 ≤ p.1 - (↑W * q.1 + ↑H * q.2) - (p.2 - (↑H * q.2 - ↑W * q.1)) ∧ p.1 - (↑W * q.1 + ↑H * q.2) - (p.2 - (↑H * q.2 - ↑W * q.1)) < 2 * ↑W ∧ 0 ≤ p.1 - (↑W * q.1 + ↑H * q.2) + (p.2 - (↑H * q.2 - ↑W * q.1)) ∧ p.1 - (↑W * q.1 + ↑H * q.2) + (p.2 - (↑H * q.2 - ↑W * q.1)) < 2 * ↑H ↔ (2 * (↑W * q.1) ≤ p.1 - p.2 ∧ p.1 - p.2 < 2 * (↑W * q.1) + 2 * ↑W) ∧ 2 * (↑H * q.2) ≤ p.1 + p.2 ∧ p.1 + p.2 < 2 * (↑H * q.2) + 2 * ↑H
  omega

theorem mem_tiles {J : Finset Site} : p ∈ J.biUnion (tileAt W H) ↔ cell W H p ∈ J := by
  simp only [mem_biUnion, mem_tileAt hW hH, exists_eq_right']

theorem tiles (J : Finset Site) : (J.biUnion (tileAt W H)).card = J.card * (W * (2 * H)) ∧
    Z (tile W H) ^ J.card ≤ Z (J.biUnion (tileAt W H)) := by
  induction J using Finset.induction with
  --> ⊢ #(∅.biUnion (tileAt W H)) = #∅ * (W * (2 * H)) ∧ Z (tile W H) ^ #∅ ≤ Z (∅.biUnion (tileAt W H))
  | empty => simp
  | insert q J hq ih =>
    --> q : Site;  hq : q ∉ J
    --> ih : #(J.biUnion (tileAt W H)) = #J * (W * (2 * H)) ∧ Z (tile W H) ^ #J ≤ Z (J.biUnion (tileAt W H))
    --> ⊢ #((insert q J).biUnion (tileAt W H)) = #(insert q J) * (W * (2 * H)) ∧ Z (tile W H) ^ #(insert q J) ≤ Z ((insert q J).biUnion (tileAt W H))
    have : Disjoint (tileAt W H q) (J.biUnion (tileAt W H)) :=
      disjoint_left.2 fun p h => by rwa [mem_tiles hW hH, (mem_tileAt hW hH).1 h]
    rw [biUnion_insert, card_insert_of_notMem hq, card_union_of_disjoint this, ih.1, pow_succ']
    --> ⊢ #(tileAt W H q) + #J * (W * (2 * H)) = (#J + 1) * (W * (2 * H)) ∧ Z (tile W H) * Z (tile W H) ^ #J ≤ Z (tileAt W H q ∪ J.biUnion (tileAt W H))
    refine ⟨?_, le_trans (Nat.mul_le_mul (Z_translate _ _).ge ih.2) (Z_mul_le this)⟩
    --> ⊢ #(tileAt W H q) + #J * (W * (2 * H)) = (#J + 1) * (W * (2 * H))
    rw [tileAt, card_image_of_injective _ (add_left_injective _), card_tile]
    --> ⊢ W * (2 * H) + #J * (W * (2 * H)) = (#J + 1) * (W * (2 * H))
    ring

theorem sandwich (L : ℕ) : ∃ n : ℕ, L ^ 2 ≤ n * (W * (2 * H)) ∧ n * (W * (2 * H)) ≤ (L + 2 * (W + H)) ^ 2 ∧
    Z (tile W H) ^ n ≤ Z (square (L + 2 * (W + H))) ∧ Z (square L) ≤ Z (reg (W + 1) (2 * H) 0) ^ n := by
  set J := (square L).image (cell W H)
  have self (p : Site) := mem_tile.1 (mem_shift.1 ((mem_tileAt hW hH (p := p)).2 rfl))
  --> self : ∀ (p : Site), 0 ≤ (p - base W H (cell W H p)).1 - (p - base W H (cell W H p)).2 ∧ (p - base W H (cell W H p)).1 - (p - base W H (cell W H p)).2 < 2 * ↑W ∧ 0 ≤ (p - base W H (cell W H p)).1 + (p - base W H (cell W H p)).2 ∧ (p - base W H (cell W H p)).1 + (p - base W H (cell W H p)).2 < 2 * ↑H
  have s : J.biUnion (tileAt W H) ⊆ (square (L + 2 * (W + H))).image (· + (-(W + H : ℤ), -(W + H : ℤ))) := by
    intro p h
    --> p : Site;  h : p ∈ J.biUnion (tileAt W H)
    --> ⊢ p ∈ image (fun x => x + (-(↑W + ↑H), -(↑W + ↑H))) (square (L + 2 * (W + H)))
    obtain ⟨q, hq, e⟩ := mem_image.1 ((mem_tiles hW hH).1 h)
    --> q : Site;  hq : q ∈ square L;  e : cell W H q = cell W H p
    have a := self p
    --> a : 0 ≤ (p - base W H (cell W H p)).1 - (p - base W H (cell W H p)).2 ∧ (p - base W H (cell W H p)).1 - (p - base W H (cell W H p)).2 < 2 * ↑W ∧ 0 ≤ (p - base W H (cell W H p)).1 + (p - base W H (cell W H p)).2 ∧ (p - base W H (cell W H p)).1 + (p - base W H (cell W H p)).2 < 2 * ↑H
    have b := self q
    --> b : 0 ≤ (q - base W H (cell W H q)).1 - (q - base W H (cell W H q)).2 ∧ (q - base W H (cell W H q)).1 - (q - base W H (cell W H q)).2 < 2 * ↑W ∧ 0 ≤ (q - base W H (cell W H q)).1 + (q - base W H (cell W H q)).2 ∧ (q - base W H (cell W H q)).1 + (q - base W H (cell W H q)).2 < 2 * ↑H
    rw [mem_shift]
    --> ⊢ p - (-(↑W + ↑H), -(↑W + ↑H)) ∈ square (L + 2 * (W + H))
    simp only [e, mem_square, Prod.fst_sub, Prod.snd_sub] at a b hq ⊢
    --> a : 0 ≤ p.1 - (base W H (cell W H p)).1 - (p.2 - (base W H (cell W H p)).2) ∧ p.1 - (base W H (cell W H p)).1 - (p.2 - (base W H (cell W H p)).2) < 2 * ↑W ∧ 0 ≤ p.1 - (base W H (cell W H p)).1 + (p.2 - (base W H (cell W H p)).2) ∧ p.1 - (base W H (cell W H p)).1 + (p.2 - (base W H (cell W H p)).2) < 2 * ↑H
    --> b : 0 ≤ q.1 - (base W H (cell W H p)).1 - (q.2 - (base W H (cell W H p)).2) ∧ q.1 - (base W H (cell W H p)).1 - (q.2 - (base W H (cell W H p)).2) < 2 * ↑W ∧ 0 ≤ q.1 - (base W H (cell W H p)).1 + (q.2 - (base W H (cell W H p)).2) ∧ q.1 - (base W H (cell W H p)).1 + (q.2 - (base W H (cell W H p)).2) < 2 * ↑H
    --> hq : 0 ≤ q.1 ∧ q.1 < ↑L ∧ 0 ≤ q.2 ∧ q.2 < ↑L
    --> ⊢ 0 ≤ p.1 - -(↑W + ↑H) ∧ p.1 - -(↑W + ↑H) < ↑(L + 2 * (W + H)) ∧ 0 ≤ p.2 - -(↑W + ↑H) ∧ p.2 - -(↑W + ↑H) < ↑(L + 2 * (W + H))
    omega
  obtain ⟨c, z⟩ := tiles hW hH J
  --> c : #(J.biUnion (tileAt W H)) = #J * (W * (2 * H))
  --> z : Z (tile W H) ^ #J ≤ Z (J.biUnion (tileAt W H))
  refine ⟨J.card, ?_, ?_, z.trans ((Z_mono s).trans (Z_translate _ _).le), ?_⟩
  --> ⊢ L ^ 2 ≤ #J * (W * (2 * H))
  · rw [← c, ← card_square]
    --> ⊢ #(square L) ≤ #(J.biUnion (tileAt W H))
    exact card_le_card fun p h => (mem_tiles hW hH).2 (mem_image_of_mem _ h)
  --> ⊢ #J * (W * (2 * H)) ≤ (L + 2 * (W + H)) ^ 2
  · rw [← c, ← card_square]
    --> ⊢ #(J.biUnion (tileAt W H)) ≤ #(square (L + 2 * (W + H)))
    exact (card_le_card s).trans card_image_le
  --> ⊢ Z (square L) ≤ Z (reg (W + 1) (2 * H) 0) ^ #J
  refine (phi_mono (E' := J.biUnion fun q => kingE ((reg (W + 1) (2 * H) 0).image (· + base W H q)))
    (fun e he => ?_) fun e he => ?_).trans ?_
  --> e : Site × Site;  he : e ∈ kingE (square L)
  --> ⊢ e ∈ J.biUnion fun q => kingE (image (fun x => x + base W H q) (reg (W + 1) (2 * H) 0))
  · obtain ⟨a, -, b⟩ := mem_kingE.1 he
    --> a : e.1 ∈ square L;  b : e.2 - e.1 ∈ steps
    refine mem_biUnion.2 ⟨_, mem_image_of_mem _ a, mem_kingE.2 ⟨?_, ?_, b⟩⟩ <;>
    · have := self e.1
      rw [mem_shift]
      simp only [mem_reg, steps, mem_insert, mem_singleton, Prod.ext_iff, Prod.fst_sub, Prod.snd_sub] at b this ⊢
      omega
  --> e : Site × Site
  --> he : e ∈ (J.biUnion fun q => kingE (image (fun x => x + base W H q) (reg (W + 1) (2 * H) 0))) \ kingE (square L)
  --> ⊢ ¬⊥ e.1 e.2
  · obtain ⟨_, -, h⟩ := mem_biUnion.1 (mem_sdiff.1 he).1
    --> w✝ : Site;  h : e ∈ kingE (image (fun x => x + base W H w✝) (reg (W + 1) (2 * H) 0))
    exact (of_mem_kingE h).2.2.ne
  --> ⊢ phi (J.biUnion fun q => kingE (image (fun x => x + base W H q) (reg (W + 1) (2 * H) 0))) ⊥ ≤ Z (reg (W + 1) (2 * H) 0) ^ #J
  clear s c z
  induction J using Finset.induction with
  --> ⊢ phi (∅.biUnion …) ⊥ ≤ Z (reg (W + 1) (2 * H) 0) ^ #∅
  | empty => simp
  | insert q J hq ih =>
    --> q : Site;  hq : q ∉ J
    --> ih : phi (J.biUnion fun q => kingE (image (fun x => x + base W H q) (reg (W + 1) (2 * H) 0))) ⊥ ≤ Z (reg (W + 1) (2 * H) 0) ^ #J
    --> ⊢ phi ((insert q J).biUnion …) ⊥ ≤ Z (reg (W + 1) (2 * H) 0) ^ #(insert q J)
    rw [biUnion_insert, card_insert_of_notMem hq, pow_succ']
    --> ⊢ phi (… ∪ J.biUnion fun q => kingE (image (fun x => x + base W H q) (reg (W + 1) (2 * H) 0))) ⊥ ≤ Z (reg (W + 1) (2 * H) 0) * Z (reg (W + 1) (2 * H) 0) ^ #J
    exact (phi_union_le_mul _ _ _).trans (Nat.mul_le_mul (Z_translate _ _).le ih)

theorem upper_tile {b : ℝ} (h : Real.log (Z (reg (W + 1) (2 * H) 0)) ≤ b * (W * (2 * H))) : Upper b := by
  have hb : 0 ≤ b := nonneg_of_mul_nonneg_left ((log_Z_nonneg _).trans h) (by positivity)
  refine upper_of_log_Z ⟨b * (6 * (W + H)), Filter.eventually_atTop.2 ⟨2 * (W + H), fun L hL => ?_⟩⟩
  --> L : ℕ;  hL : 2 * (W + H) ≤ L  ⊢ Real.log ↑(Z (square L)) ≤ b * ↑L ^ 2 + b * (6 * (↑W + ↑H)) * ↑L
  obtain ⟨n, -, c, -, z⟩ := sandwich hW hH L
  --> n : ℕ;  c : n * (W * (2 * H)) ≤ (L + 2 * (W + H)) ^ 2
  --> z : Z (square L) ≤ Z (reg (W + 1) (2 * H) 0) ^ n
  have c : n * (W * (2 * H)) ≤ L ^ 2 + 6 * (W + H) * L := by nlinarith
  rify at c z
  --> c : ↑n * (↑W * (2 * ↑H)) ≤ ↑L ^ 2 + 6 * (↑W + ↑H) * ↑L
  --> z : ↑(Z (square L)) ≤ ↑(Z (reg (W + 1) (2 * H) 0)) ^ n
  have := Real.log_le_log (Z_pos _) z
  --> this : Real.log ↑(Z (square L)) ≤ Real.log (↑(Z (reg (W + 1) (2 * H) 0)) ^ n)
  rw [Real.log_pow] at this
  --> this : Real.log ↑(Z (square L)) ≤ ↑n * Real.log ↑(Z (reg (W + 1) (2 * H) 0))
  linarith [mul_le_mul_of_nonneg_left c hb, mul_le_mul_of_nonneg_left h n.cast_nonneg]

theorem lower_tile {b : ℝ} (hb : 0 ≤ b) (h : b * (W * (2 * H)) ≤ Real.log (Z (tile W H))) : Lower b := by
  refine lower_of_log_Z ⟨b * (4 * (W + H)), Filter.eventually_atTop.2 ⟨2 * (W + H), fun L hL => ?_⟩⟩
  --> L : ℕ;  hL : 2 * (W + H) ≤ L  ⊢ b * ↑L ^ 2 - b * (4 * (↑W + ↑H)) * ↑L ≤ Real.log ↑(Z (square L))
  obtain ⟨M, e⟩ := Nat.exists_eq_add_of_le' hL
  --> M : ℕ;  e : L = M + 2 * (W + H)
  obtain ⟨n, c, -, z, -⟩ := sandwich hW hH M
  --> n : ℕ;  c : M ^ 2 ≤ n * (W * (2 * H));  z : Z (tile W H) ^ n ≤ Z (square (M + 2 * (W + H)))
  have c : L ^ 2 ≤ n * (W * (2 * H)) + 4 * (W + H) * L := by subst e; /-> hL : 2 * (W + H) ≤ M + 2 * (W + H)  ⊢ (M + 2 * (W + H)) ^ 2 ≤ n * (W * (2 * H)) + 4 * (W + H) * (M + 2 * (W + H)) -/ nlinarith
  rw [← e] at z
  --> z : Z (tile W H) ^ n ≤ Z (square L)
  rify at c z
  --> c : ↑L ^ 2 ≤ ↑n * (↑W * (2 * ↑H)) + 4 * (↑W + ↑H) * ↑L;  z : ↑(Z (tile W H)) ^ n ≤ ↑(Z (square L))
  have := Real.log_le_log (pow_pos (Z_pos _) _) z
  --> this : Real.log (↑(Z (tile W H)) ^ n) ≤ Real.log ↑(Z (square L))
  rw [Real.log_pow] at this
  --> this : ↑n * Real.log ↑(Z (tile W H)) ≤ Real.log ↑(Z (square L))
  linarith [mul_le_mul_of_nonneg_left c hb, mul_le_mul_of_nonneg_left h n.cast_nonneg]

theorem lower_reg {b : ℝ} (hb : 0 ≤ b)
    (h : ∀ n m : ℕ, b * (W * H) * (n * m) ≤ Real.log (Z (reg (n * W) (m * H) 0))) : Lower b := by
  refine le_of_tendsto (tendsto_add_div b (-4 * b)) (Filter.eventually_atTop.2 ⟨4, fun n hn => ?_⟩)
  --> n : ℕ;  hn : 4 ≤ n  ⊢ b + -4 * b / ↑n ≤ value
  obtain ⟨n, rfl⟩ := Nat.exists_eq_add_of_le' hn
  --> hn : 4 ≤ n + 4  ⊢ b + -4 * b / ↑(n + 4) ≤ value
  rw [show b + -4 * b / (n + 4 : ℕ) = b * n / (n + 4) by push_cast; field_simp; /-> ⊢ b * (↑n + 4 + -4) = b * ↑n -/ ring]
  --> ⊢ b * ↑n / (↑n + 4) ≤ value
  refine lower_tile (W := (n + 2) * W + 2 * W) (H := (n + 2) * H + 2 * H) (by omega) (by omega) (by positivity) ?_
  --> ⊢ b * ↑n / (↑n + 4) * (↑((n + 2) * W + 2 * W) * (2 * ↑((n + 2) * H + 2 * H))) ≤ Real.log ↑(Z (tile ((n + 2) * W + 2 * W) ((n + 2) * H + 2 * H)))
  rw [← Z_translate _ (-1, 1)]
  --> ⊢ … ≤ Real.log ↑(Z (image (fun x => x + (-1, 1)) …))
  refine le_trans ?_ ((h (n + 2) (2 * (n + 2))).trans (log_Z_mono fun p => ?_))
  --> ⊢ … ≤ b * (↑W * ↑H) * (↑(n + 2) * ↑(2 * (n + 2)))
  · refine (le_add_of_nonneg_right (by positivity : 0 ≤ 8 * b * W * H)).trans_eq ?_
    --> ⊢ … + 8 * b * ↑W * ↑H = …
    push_cast; field_simp; /-> ⊢ b * (↑n * 2 * (↑n + 2 + 2) ^ 2 + (↑n + 4) * 8) = b * (↑n + 4) * 2 * (↑n + 2) ^ 2 -/ ring
  --> p : Site  ⊢ p ∈ reg ((n + 2) * W) (2 * (n + 2) * H) 0 → p ∈ image (fun x => x + (-1, 1)) …
  · rw [mem_shift, mem_reg, mem_tile, mul_assoc, Prod.fst_sub, Prod.snd_sub]
    --> ⊢ -1 ≤ p.1 - p.2 ∧ p.1 - p.2 ≤ 2 * ↑((n + 2) * W) ∧ p.1 + p.2 ≤ ↑(2 * ((n + 2) * H)) + 1 ∧ 0 ≤ p.1 + p.2 ∧ (0 < p.1 + p.2 ∨ ↑0 ≤ p.1) → 0 ≤ p.1 - (-1, 1).1 - (p.2 - (-1, 1).2) ∧ p.1 - (-1, 1).1 - (p.2 - (-1, 1).2) < 2 * ↑((n + 2) * W + 2 * W) ∧ 0 ≤ p.1 - (-1, 1).1 + (p.2 - (-1, 1).2) ∧ p.1 - (-1, 1).1 + (p.2 - (-1, 1).2) < 2 * ↑((n + 2) * H + 2 * H)
    omega
end

theorem upper_reg {κ C : ℝ} (hκ : 0 < κ) (hC : 1 ≤ C)
    (h : ∀ W k : ℕ, Z (reg W k 0) ≤ C ^ (W + 1 + k) * κ ^ (k * W)) : Upper (Real.log κ) := by
  refine ge_of_tendsto (tendsto_add_div _ (Real.log κ + 3 * Real.log C))
    (Filter.eventually_atTop.2 ⟨1, fun n hn => upper_tile hn hn ?_⟩)
  --> n : ℕ;  hn : 1 ≤ n
  --> ⊢ Real.log ↑(Z (reg (n + 1) (2 * n) 0)) ≤ (Real.log κ + (Real.log κ + 3 * Real.log C) / ↑n) * (↑n * (2 * ↑n))
  refine (Real.log_le_log (Z_pos _) (h _ _)).trans ?_
  --> ⊢ Real.log (C ^ (n + 1 + 1 + 2 * n) * κ ^ (2 * n * (n + 1))) ≤ …
  rw [Real.log_mul (by positivity) (by positivity), Real.log_pow, Real.log_pow, add_mul,
    ← mul_assoc (_ / _), div_mul_cancel₀ _ (by positivity)]
  --> ⊢ ↑(n + 1 + 1 + 2 * n) * Real.log C + ↑(2 * n * (n + 1)) * Real.log κ ≤ Real.log κ * (↑n * (2 * ↑n)) + (Real.log κ + 3 * Real.log C) * (2 * ↑n)
  rify at hn ⊢
  --> hn : 1 ≤ ↑n  ⊢ (↑n + 1 + 1 + 2 * ↑n) * Real.log C + 2 * ↑n * (↑n + 1) * Real.log κ ≤ …
  nlinarith [Real.log_nonneg hC]

end Ins

end

section -- Low.Mach


/-! A two-stack machine that sweeps rows back and forth certifies that no plaquette has a loop. -/
namespace Low
open Finset AO Problem

/-- Letters and kinks are relations between two interfaces and the colours of one or two sites. -/
structure Mach (I : Type) where
  L : ℕ → I → ℕ → I → Prop
  T : ℕ → I → ℕ → ℕ → I → Prop
  ontoL : ∀ σ B, ∃ A x, L σ A x B
  ontoT : ∀ τ A, ∃ a v B, T τ A a v B

/-- Step `i` of sweep `y`, with `j` steps to go. Each sweep starts at a vertex of its own. -/
def quad (y i j : ℕ) : ℕ → ℕ × ℕ
  | 0 => (y, j + 1 + (1 - i)) | 1 => (y + 1, i + 1) | 2 => (y + 1, i) | _ => (y, j)
def quads (W t : ℕ) : ℕ → ℕ × ℕ := quad (t / W) (t % W) (W - 1 - t % W)

theorem div_mod {W i : ℕ} (h : i < W) (y : ℕ) : (y * W + i) / W = y ∧ (y * W + i) % W = i :=
  (Nat.div_mod_unique (by omega)).2 ⟨by ring, h⟩

theorem split {t H W : ℕ} (h : t < H * W) : ∃ y < H, ∃ i < W, t = y * W + i :=
  ⟨t / W, Nat.div_lt_of_lt_mul (by linarith), t % W, Nat.mod_lt _ (Nat.pos_of_lt_mul_left h), (Nat.div_add_mod' ..).symm⟩

namespace Mach
variable {I : Type} (M : Mach I) (σ : ℕ → ℕ → ℕ)

def Good (τ σ m σ' τ' : ℕ) : Prop := (∃ A a v B b C, M.T τ A a v B ∧ M.L σ C b B ∧ a ≠ v ∧ b ≠ a ∧ b ≠ v) ∧
  ∀ A a B n b C, M.L σ' A a B → M.T τ' B n b C → ∃ v B, M.T τ A a v B ∧ M.L σ C b B ∧
    (m % 4 = 0 ∨ v = if m % 4 = 1 then n else if m % 4 = 2 then a else b) ∧ (m < 4 ∨ a = b)

def St (f : ℕ × ℕ → ℕ) (y : ℕ) : ℕ → I → Prop
  | 0, _ => True
  | n + 1, B => ∃ A, M.L (σ y n) A (f (y, n)) B ∧ St f y n A

def Inv (τ y i j : ℕ) (r : Setoid (ℕ × ℕ)) : Prop := ∀ f A B, M.St σ f (y + 1) i A → M.St σ f y j B →
  M.T τ A (f (y + 1, i)) (f (y, j + (1 - i))) B →
    ∃ g, r ≤ .ker g ∧ ∀ Y X, y < Y ∨ Y = y ∧ (X < j ∨ X = j + (1 - i)) → g (Y, X) = f (Y, X)

variable {M σ} {τ τ' y i j m : ℕ} {r : Setoid (ℕ × ℕ)}

theorem St.congr {f g A} (h : M.St σ f y i A) (e : ∀ x < i, g (y, x) = f (y, x)) : M.St σ g y i A := by
  induction i generalizing A with
  --> h : M.St σ f y 0 A;  e : ∀ x < 0, g (y, x) = f (y, x)  ⊢ M.St σ g y 0 A
  | zero => trivial
  --> ih : ∀ {A : I}, M.St σ f y i A → (∀ x < i, g (y, x) = f (y, x)) → M.St σ g y i A
  --> h : M.St σ f y (i + 1) A;  e : ∀ x < i + 1, g (y, x) = f (y, x)  ⊢ M.St σ g y (i + 1) A
  | succ i ih => obtain ⟨B, a, b⟩ := h; /-> B : I;  a : M.L (σ y i) B (f (y, i)) A;  b : M.St σ f y i B -/ exact ⟨B, by rwa [e i (by simp)], ih b fun x hx => e x (by omega)⟩

theorem st_free (M : Mach I) (σ y i A) : ∃ f, M.St σ f y i A := by
  induction i generalizing A with
  --> ⊢ ∃ f, M.St σ f y 0 A
  | zero => exact ⟨0, trivial⟩
  | succ i ih =>
    --> ih : ∀ (A : I), ∃ f, M.St σ f y i A  ⊢ ∃ f, M.St σ f y (i + 1) A
    obtain ⟨B, x, h⟩ := M.ontoL (σ y i) A
    --> B : I;  x : ℕ;  h : M.L (σ y i) B x A
    obtain ⟨f, s⟩ := ih B
    --> f : ℕ × ℕ → ℕ;  s : M.St σ f y i B
    exact ⟨Function.update f (y, i) x, B, by simpa, s.congr (by grind)⟩

theorem Inv.apart (h : M.Inv σ τ y i (j + 1) r) (G : M.Good τ (σ y j) m (σ (y + 1) i) τ') : Apart r (quad y i j) := by
  obtain ⟨A, a, v, B, b, C, t, l, ne⟩ := G.1
  --> A : I;  a v : ℕ;  B : I;  b : ℕ;  C : I;  t : M.T τ A a v B;  l : M.L (σ y j) C b B
  --> ne : a ≠ v ∧ b ≠ a ∧ b ≠ v
  obtain ⟨f1, s1⟩ := M.st_free σ (y + 1) i A
  --> f1 : ℕ × ℕ → ℕ;  s1 : M.St σ f1 (y + 1) i A
  obtain ⟨f2, s2⟩ := M.st_free σ y j C
  --> f2 : ℕ × ℕ → ℕ;  s2 : M.St σ f2 y j C
  obtain ⟨g, k, e⟩ := h (fun p => if p.1 = y then if p.2 < j then f2 p else if p.2 = j then b else v else
    if p.2 < i then f1 p else if p.2 = i then a else a + v + b + 1) A B (s1.congr (by grind))
    ⟨C, by simpa, s2.congr (by grind)⟩ (by simpa [add_assoc])
  --> g : ℕ × ℕ → ℕ;  k : r ≤ Setoid.ker g
  --> e : ∀ (Y X : ℕ), y < Y ∨ Y = y ∧ (X < j + 1 ∨ X = j + 1 + (1 - i)) → g (Y, X) = if (Y, X).1 = y then if (Y, X).2 < j then f2 (Y, X) else if (Y, X).2 = j then b else v else if (Y, X).2 < i then f1 (Y, X) else if (Y, X).2 = i then a else a + v + b + 1
  refine ⟨?_, ?_, ?_, ?_, ?_, ?_⟩ <;> intro x <;> have : g (_, _) = g (_, _) := k x <;>
    rw [e _ _ (by omega), e _ _ (by omega)] at this <;> simp [add_assoc] at this <;> omega

theorem Inv.step (h : M.Inv σ τ y i (j + 1) r) (G : M.Good τ (σ y j) m (σ (y + 1) i) τ') (hm : m < 8) :
    M.Inv σ τ' y (i + 1) j (act r (quad y i j) m) := by
  rintro f B' C ⟨A, l, s1⟩ s2 t
  --> f : ℕ × ℕ → ℕ;  B' C A : I;  l : M.L (σ (y + 1) i) A (f (y + 1, i)) B';  s1 : M.St σ f (y + 1) i A
  --> s2 : M.St σ f y j C;  t : M.T τ' B' (f (y + 1, i + 1)) (f (y, j + (1 - (i + 1)))) C
  --> ⊢ ∃ g, act r (quad y i j) m ≤ Setoid.ker g ∧ ∀ (Y X : ℕ), y < Y ∨ Y = y ∧ (X < j ∨ X = j + (1 - (i + 1))) → g (Y, X) = f (Y, X)
  rw [show j + (1 - (i + 1)) = j by omega] at t
  --> t : M.T τ' B' (f (y + 1, i + 1)) (f (y, j)) C
  obtain ⟨v, B, t, l, m1, m2⟩ := G.2 _ _ _ _ _ _ l t
  --> v : ℕ;  B : I;  t : M.T τ A (f (y + 1, i)) v B;  l : M.L (σ y j) C (f (y, j)) B
  --> m1 : m % 4 = 0 ∨ v = if m % 4 = 1 then f (y + 1, i + 1) else if m % 4 = 2 then f (y + 1, i) else f (y, j)
  --> m2 : m < 4 ∨ f (y + 1, i) = f (y, j)
  have u Y X (h : Y ≠ y ∨ X ≤ j) : Function.update f (y, j + 1 + (1 - i)) v (Y, X) = f (Y, X) :=
    Function.update_of_ne (by simp; omega) ..
  obtain ⟨g, k, e⟩ := h (Function.update f (y, j + 1 + (1 - i)) v) A B (s1.congr fun _ _ => u _ _ (by omega))
    ⟨C, by rwa [u _ _ (by omega)], s2.congr fun _ _ => u _ _ (by omega)⟩ (by simpa)
  --> g : ℕ × ℕ → ℕ;  k : r ≤ Setoid.ker g
  --> e : ∀ (Y X : ℕ), y < Y ∨ Y = y ∧ (X < j + 1 ∨ X = j + 1 + (1 - i)) → g (Y, X) = Function.update f (y, j + 1 + (1 - i)) v (Y, X)
  refine ⟨g, join_le_iff.2 ⟨join_le_iff.2 ⟨k, ?_⟩, ?_⟩, fun Y X h => by rw [e _ _ (by omega), u _ _ (by omega)]⟩ <;>
    interval_cases m <;> change g (_, _) = g (_, _) <;> simp (disch := omega) only [e] <;>
    simp (disch := omega) only [Function.update_self, u] <;> simp at m1 m2 <;> assumption

theorem Inv.turn (h : M.Inv σ τ y i 0 r) : M.Inv σ τ' (y + 1) 0 i r := by
  intro f _ B _ s _
  --> f : ℕ × ℕ → ℕ;  A✝ B : I;  a✝¹ : M.St σ f (y + 1 + 1) 0 A✝;  s : M.St σ f (y + 1) i B
  --> a✝ : M.T τ' A✝ (f (y + 1 + 1, 0)) (f (y + 1, i + (1 - 0))) B
  --> ⊢ ∃ g, r ≤ Setoid.ker g ∧ ∀ (Y X : ℕ), y + 1 < Y ∨ Y = y + 1 ∧ (X < i ∨ X = i + (1 - 0)) → g (Y, X) = f (Y, X)
  obtain ⟨a, v, C, t⟩ := M.ontoT τ B
  --> a v : ℕ;  C : I;  t : M.T τ B a v C
  obtain ⟨g, k, e⟩ := h (fun p => if p.1 = y then v else if p = (y + 1, i) then a else f p) B C (s.congr (by grind))
    trivial (by simpa)
  --> g : ℕ × ℕ → ℕ;  k : r ≤ Setoid.ker g
  --> e : ∀ (Y X : ℕ), y < Y ∨ Y = y ∧ (X < 0 ∨ X = 0 + (1 - i)) → g (Y, X) = if (Y, X).1 = y then v else if (Y, X) = (y + 1, i) then a else f (Y, X)
  exact ⟨g, k, fun Y X h => by rw [e _ _ (by omega)]; /-> Y X : ℕ;  h : y + 1 < Y ∨ Y = y + 1 ∧ (X < i ∨ X = i + (1 - 0))  ⊢ (if (Y, X).1 = y then v else if (Y, X) = (y + 1, i) then a else f (Y, X)) = f (Y, X) -/ grind⟩

theorem sound {H W : ℕ} {c : ℕ → ℕ} (τ : ℕ → ℕ → ℕ)
    (G : ∀ y < H, ∀ i j, i + (j + 1) = W → M.Good (τ y i) (σ y j) (c (y * W + i) % 8) (σ (y + 1) i) (τ y (i + 1)))
    {t : ℕ} (ht : t < H * W) : Apart (hist (quads W) c t) (quads W t) := by
  have q y i j (h : i + (j + 1) = W) : quads W (y * W + i) = quad y i j := by
    simp only [quads, div_mod (show i < W by omega)]; congr; /-> ⊢ W - 1 - i = j -/ omega
  have row y (hy : y < H) (h : M.Inv σ (τ y 0) y 0 W (hist (quads W) c (y * W))) i j (e : i + j = W) :
      M.Inv σ (τ y i) y i j (hist (quads W) c (y * W + i)) := by
    induction i generalizing j with
    --> e : 0 + j = W  ⊢ M.Inv σ (τ y 0) y 0 j (hist (quads W) c (y * W + 0))
    | zero => rwa [show j = W by omega]
    | succ i ih =>
      --> ih : ∀ (j : ℕ), i + j = W → M.Inv σ (τ y i) y i j (hist (quads W) c (y * W + i));  e : i + 1 + j = W
      --> ⊢ M.Inv σ (τ y (i + 1)) y (i + 1) j (hist (quads W) c (y * W + (i + 1)))
      rw [← add_assoc, hist, q y i j (by omega)]
      --> ⊢ M.Inv σ (τ y (i + 1)) y (i + 1) j (act (hist (quads W) c (y * W + i)) (quad y i j) (c (y * W + i) % 8))
      exact (ih _ (by omega)).step (G y hy i j (by omega)) (by omega)
  have all y (hy : y < H) := row y hy (by
    --> y : ℕ;  hy : y < H  ⊢ M.Inv σ (τ y 0) y 0 W (hist (quads W) c (y * W))
    induction y with
    --> hy : 0 < H  ⊢ M.Inv σ (τ 0 0) 0 0 W (hist (quads W) c (0 * W))
    | zero => exact fun f _ _ _ _ _ => ⟨f, by simp [hist], fun _ _ _ => rfl⟩
    --> ih : y < H → M.Inv σ (τ y 0) y 0 W (hist (quads W) c (y * W));  hy : y + 1 < H
    --> ⊢ M.Inv σ (τ (y + 1) 0) (y + 1) 0 W (hist (quads W) c ((y + 1) * W))
    | succ y ih => rw [Nat.succ_mul]; /-> ⊢ M.Inv σ (τ (y + 1) 0) (y + 1) 0 W (hist (quads W) c (y * W + W)) -/ exact (row y (by omega) (ih (by omega)) W 0 rfl).turn)
  --> all : ∀ y < H, ∀ (i j : ℕ), i + j = W → M.Inv σ (τ y i) y i j (hist (quads W) c (y * W + i))
  obtain ⟨y, hy, i, hi, rfl⟩ := split ht
  --> y : ℕ;  hy : y < H;  i : ℕ;  hi : i < W;  ht : y * W + i < H * W
  --> ⊢ Apart (hist (quads W) c (y * W + i)) (quads W (y * W + i))
  rw [q y i (W - 1 - i) (by omega)]
  --> ⊢ Apart (hist (quads W) c (y * W + i)) (quad y i (W - 1 - i))
  exact (all y hy i _ (by omega)).apart (G y hy _ _ (by omega))

end Mach

noncomputable def rect (W H : ℕ) : Finset Site := Ico (0 : ℤ) W ×ˢ Ico (0 : ℤ) H

theorem phi_quads (H W : ℕ) : phi ((range (H * W)).biUnion fun t => edges (quads W t)) ⊥ ≤ 2 ^ (H * 4) * Z (rect (W + 1) (H + 1)) := by
  refine (phi_le_of_subset (sdiff_subset (t := (range H).biUnion fun y => edges (quads W (y * W)))) ⊥).trans
    (Nat.mul_le_mul (Nat.pow_le_pow_right two_pos ?_) ?_)
  --> ⊢ #(… \ (((range (H * W)).biUnion fun t => edges (quads W t)) \ (range H).biUnion fun y => edges (quads W (y * W)))) ≤ H * 4
  · grw [sdiff_sdiff_le, card_biUnion_le_card_mul _ _ 4, card_range]
    --> ⊢ ∀ a ∈ range H, #(edges (quads W (a * W))) ≤ 4
    exact fun _ _ => card_le_four
  --> ⊢ phi (… \ (range H).biUnion fun y => edges (quads W (y * W))) ⊥ ≤ Z (rect (W + 1) (H + 1))
  rw [← phi_image_bot (f := fun p : ℕ × ℕ => ((if p.1 % 2 = 0 then p.2 else W - p.2, p.1) : Site))
    fun p q => by simp only [Prod.ext_iff]; /-> p q : ℕ × ℕ  ⊢ ((if p.1 % 2 = 0 then ↑p.2 else ↑W - ↑p.2) = if q.1 % 2 = 0 then ↑q.2 else ↑W - ↑q.2) ∧ ↑p.1 = ↑q.1 → p.1 = q.1 ∧ p.2 = q.2 -/ omega]
  --> ⊢ phi (image (Prod.map (fun p => (if p.1 % 2 = 0 then ↑p.2 else ↑W - ↑p.2, ↑p.1)) fun p => (if p.1 % 2 = 0 then ↑p.2 else ↑W - ↑p.2, ↑p.1)) …) ⊥ ≤ Z (rect (W + 1) (H + 1))
  have le {E F : Finset (Site × Site)} (h : ∀ e ∈ E, Adj F ⊥ e.1 e.2) (n : ∀ e ∈ F, e.1 ≠ e.2) : phi E ⊥ ≤ phi F ⊥ := by
    rw [← phi_union_of_adj h, union_comm]; /-> ⊢ phi E ⊥ ≤ phi (E ∪ F) ⊥ -/ exact phi_le_union _ n
  refine le (forall_mem_image.2 fun e he => adj_kingE_bot.2 ?_) fun e he => (of_mem_kingE he).2.2.ne
  --> e : (ℕ × ℕ) × ℕ × ℕ
  --> he : e ∈ ((range (H * W)).biUnion fun t => edges (quads W t)) \ (range H).biUnion fun y => edges (quads W (y * W))
  --> ⊢ (long)
  simp only [mem_sdiff, mem_biUnion, mem_range] at he
  --> he : (∃ a < H * W, e ∈ edges (quads W a)) ∧ ¬∃ a < H, e ∈ edges (quads W (a * W))  ⊢ (long)
  obtain ⟨⟨t, ht, he⟩, n⟩ := he
  --> n : ¬∃ a < H, e ∈ edges (quads W (a * W));  t : ℕ;  ht : t < H * W;  he : e ∈ edges (quads W t)
  --> ⊢ (long)
  obtain ⟨y, hy, i, hi, rfl⟩ := split ht
  --> y : ℕ;  hy : y < H;  i : ℕ;  hi : i < W;  ht : y * W + i < H * W
  --> he : e ∈ edges (quads W (y * W + i))  ⊢ (long)
  have : i ≠ 0 := by rintro rfl; /-> hi : 0 < W;  ht : y * W + 0 < H * W;  he : e ∈ edges (quads W (y * W + 0))  ⊢ False -/ exact n ⟨y, hy, he⟩
  simp only [quads, div_mod hi, edges, quad, mem_insert, mem_singleton] at he
  --> he : e = ((y, W - 1 - i + 1 + (1 - i)), y + 1, i + 1) ∨ e = ((y, W - 1 - i + 1 + (1 - i)), y + 1, i) ∨ e = ((y, W - 1 - i + 1 + (1 - i)), y, W - 1 - i) ∨ e = ((y + 1, i), y, W - 1 - i)
  --> ⊢ (long)
  rcases he with rfl | rfl | rfl | rfl <;> simp only [rect, mem_product, mem_Ico, King, Prod.map] <;> split_ifs <;> omega

theorem Z_rect_pow (W H n m : ℕ) : Z (rect W H) ^ (n * m) ≤ Z (rect (n * W) (m * H)) := by
  have key {a b c d e f} (t : Site) (h : ∀ p, (p ∈ rect a b → p - t ∉ rect c d) ∧ (p ∈ rect a b ∨ p - t ∈ rect c d → p ∈ rect e f)) :
      Z (rect a b) * Z (rect c d) ≤ Z (rect e f) := by
    rw [← Z_translate (rect c d) t]
    --> ⊢ Z (rect a b) * Z (image (fun x => x + t) (rect c d)) ≤ Z (rect e f)
    simp only [← Ins.mem_shift, ← mem_union] at h
    --> h : ∀ (p : Site), (p ∈ rect a b → p ∉ image (fun x => x + t) (rect c d)) ∧ (p ∈ rect a b ∪ image (fun x => x + t) (rect c d) → p ∈ rect e f)
    exact (Ins.Z_mul_le (disjoint_left.2 fun p => (h p).1)).trans (Z_mono fun p => (h p).2)
  have : Z (rect W H) ^ n ≤ Z (rect (n * W) H) := by
    induction n with
    --> ⊢ Z (rect W H) ^ 0 ≤ Z (rect (0 * W) H)
    | zero => exact one_le_Z _
    --> ih : Z (rect W H) ^ n ≤ Z (rect (n * W) H)  ⊢ Z (rect W H) ^ (n + 1) ≤ Z (rect ((n + 1) * W) H)
    | succ n ih => grw [pow_succ, ih, Nat.succ_mul]; /-> ⊢ Z (rect (n * W) H) * Z (rect W H) ≤ Z (rect (n * W + W) H) -/ exact key ((n * W : ℕ), 0) fun p => by simp [rect, -Nat.cast_mul, -Int.natCast_mul]; /-> p : Site  ⊢ (0 ≤ p.1 → p.1 < ↑(n * W) → 0 ≤ p.2 → p.2 < ↑H → ↑(n * W) ≤ p.1 → p.1 - ↑(n * W) < ↑W → 0 ≤ p.2 → ↑H ≤ p.2) ∧ ((0 ≤ p.1 ∧ p.1 < ↑(n * W)) ∧ 0 ≤ p.2 ∧ p.2 < ↑H ∨ (↑(n * W) ≤ p.1 ∧ p.1 - ↑(n * W) < ↑W) ∧ 0 ≤ p.2 ∧ p.2 < ↑H → (0 ≤ p.1 ∧ p.1 < ↑(n * W) + ↑W) ∧ 0 ≤ p.2 ∧ p.2 < ↑H) -/ omega
  grw [pow_mul, this]
  --> ⊢ Z (rect (n * W) H) ^ m ≤ Z (rect (n * W) (m * H))
  induction m with
  --> ⊢ Z (rect (n * W) H) ^ 0 ≤ Z (rect (n * W) (0 * H))
  | zero => exact one_le_Z _
  --> ih : Z (rect (n * W) H) ^ m ≤ Z (rect (n * W) (m * H))
  --> ⊢ Z (rect (n * W) H) ^ (m + 1) ≤ Z (rect (n * W) ((m + 1) * H))
  | succ m ih => grw [pow_succ, ih, Nat.succ_mul]; /-> ⊢ Z (rect (n * W) (m * H)) * Z (rect (n * W) H) ≤ Z (rect (n * W) (m * H + H)) -/ exact key (0, (m * H : ℕ)) fun p => by simp [rect, -Nat.cast_mul, -Int.natCast_mul]; /-> p : Site  ⊢ (0 ≤ p.1 → p.1 < ↑(n * W) → 0 ≤ p.2 → p.2 < ↑(m * H) → 0 ≤ p.1 → p.1 < ↑(n * W) → ↑(m * H) ≤ p.2 → ↑H ≤ p.2 - ↑(m * H)) ∧ ((0 ≤ p.1 ∧ p.1 < ↑(n * W)) ∧ 0 ≤ p.2 ∧ p.2 < ↑(m * H) ∨ (0 ≤ p.1 ∧ p.1 < ↑(n * W)) ∧ ↑(m * H) ≤ p.2 ∧ p.2 - ↑(m * H) < ↑H → (0 ≤ p.1 ∧ p.1 < ↑(n * W)) ∧ 0 ≤ p.2 ∧ p.2 < ↑(m * H) + ↑H) -/ omega

theorem Z_rect_le {b : ℝ} (hb : value < b) (W H : ℕ) : Z (rect (W + 1) (H + 1)) ≤ Real.exp (b * ((W + 1) * (H + 1))) := by
  obtain ⟨n, h⟩ := Filter.eventually_atTop.1 (Filter.eventually_lt_of_limsup_lt hb (Filter.isBoundedUnder_of ⟨6, fun L =>
    div_le_of_le_mul₀ (by positivity) (by positivity) (by simpa [count_eq, card_square] using log_Z_le (square L))⟩))
  --> n : ℕ;  h : ∀ (b_1 : ℕ), n ≤ b_1 → Real.log ↑(count b_1) / ↑b_1 ^ 2 < b
  have h := h ((n + 1) * (H + 1) * (W + 1)) (by nlinarith [Nat.zero_le (n * H), Nat.zero_le ((n + 1) * (H + 1) * W)])
  --> h : Real.log ↑(count ((n + 1) * (H + 1) * (W + 1))) / ↑((n + 1) * (H + 1) * (W + 1)) ^ 2 < b
  have z := Z_rect_pow (W + 1) (H + 1) ((n + 1) * (H + 1)) ((n + 1) * (W + 1))
  --> z : Z (rect (W + 1) (H + 1)) ^ ((n + 1) * (H + 1) * ((n + 1) * (W + 1))) ≤ Z (rect ((n + 1) * (H + 1) * (W + 1)) ((n + 1) * (W + 1) * (H + 1)))
  rw [mul_right_comm _ (W + 1)] at z
  --> z : … ≤ Z (rect ((n + 1) * (H + 1) * (W + 1)) ((n + 1) * (H + 1) * (W + 1)))
  rw [div_lt_iff₀ (by positivity), count_eq] at h
  --> h : Real.log ↑(Z (square ((n + 1) * (H + 1) * (W + 1)))) < b * ↑((n + 1) * (H + 1) * (W + 1)) ^ 2
  have h := (Real.log_le_log (mod_cast pow_pos (one_le_Z _) _) (Nat.cast_le.2 z)).trans h.le
  --> h : Real.log ↑(Z (rect (W + 1) (H + 1)) ^ ((n + 1) * (H + 1) * ((n + 1) * (W + 1)))) ≤ …
  rw [Nat.cast_pow, Real.log_pow] at h
  --> h : ↑… * Real.log ↑(Z (rect (W + 1) (H + 1))) ≤ …
  exact (Real.log_le_iff_le_exp (Z_pos _)).1 (le_of_mul_le_mul_left (h.trans_eq (by push_cast; ring)) (by positivity))

end Low

end

section -- Low.Glue



/-! Blocks that agree with the runs along their seams fit together into one run, on a rectangle of any size. -/
namespace Low
open Finset AO Classical
open scoped BigOperators

variable {A I : Type} [Fintype A]

def Before (Y X y x : ℕ) : Prop := Y < y ∨ Y = y ∧ (y % 2 = 1 ∧ X < x ∨ y % 2 = 0 ∧ x < X)

/-- `c` is a fair choice by the seed at `(y, x)`, with a law that depends on the earlier seeds left of `w`. -/
def Causal (wt : ℕ → ℝ) (w y x : ℕ) (c : (ℕ → ℕ → A) → ℕ) : Prop :=
  ∀ u : ℕ → ℕ → A, ∃ F, Fair wt F ∧ ∀ v, (∀ Y X, X < w → Before Y X y x → v Y X = u Y X) → c v = F (v y x)

def sh {A : Type} (u : ℕ → ℕ → A) (Y X y x : ℕ) : A := u (Y + y) (X + x)

theorem sh_sh {A : Type} (u : ℕ → ℕ → A) (Y X y x : ℕ) : sh (sh u Y X) y x = sh u (Y + y) (X + x) := by
  ext; /-> ⊢ sh (sh u Y X) y x x✝¹ x✝ = sh u (Y + y) (X + x) x✝¹ x✝ -/ simp only [sh, add_assoc]

theorem Causal.congr {wt w y x c} {u v : ℕ → ℕ → A} (h : Causal wt w y x c) (e : v y x = u y x)
    (past : ∀ Y X, X < w → Before Y X y x → v Y X = u Y X) : c v = c u := by
  obtain ⟨F, -, h⟩ := h u
  --> F : A → ℕ
  --> h : ∀ (v : ℕ → ℕ → A), (∀ (Y X : ℕ), X < w → Before Y X y x → v Y X = u Y X) → c v = F (v y x)
  rw [h v past, h u fun _ _ _ _ => rfl, e]

theorem prod_range_mul (f : ℕ → ℝ) (a B : ℕ) : ∏ t ∈ range (a * B), f t = ∏ j ∈ range a, ∏ y ∈ range B, f (j * B + y) := by
  induction a with
  --> ⊢ ∏ t ∈ range (0 * B), f t = ∏ j ∈ range 0, ∏ y ∈ range B, f (j * B + y)
  | zero => simp
  --> ih : ∏ t ∈ range (a * B), f t = ∏ j ∈ range a, ∏ y ∈ range B, f (j * B + y)
  --> ⊢ ∏ t ∈ range ((a + 1) * B), f t = ∏ j ∈ range (a + 1), ∏ y ∈ range B, f (j * B + y)
  | succ a ih => rw [Nat.succ_mul, prod_range_add, ih, prod_range_succ]

structure Sim (A I : Type) [Fintype A] where
  (B MY MX : ℕ)
  cl : ℕ → (ℕ → ℕ → A) → ℕ → ℕ → ℕ
  wt : ℕ → ℝ
  M : Mach I
  (sig tau : ℕ → ℕ)
  par : B % 2 = 0 ∧ MY % 2 = 0 ∧ 2 ≤ MX ∧ 2 * MX ≤ B ∧ MY < B
  w0 : ∀ e, 0 ≤ wt e
  causal : ∀ w y x, MX + x < w → Causal wt w (MY + y) (MX + x) (cl w · y x)

namespace Sim
noncomputable section
variable (S : Sim A I)

instance : NeZero S.B := ⟨by have := S.par; /-> this : S.B % 2 = 0 ∧ S.MY % 2 = 0 ∧ 2 ≤ S.MX ∧ 2 * S.MX ≤ S.B ∧ S.MY < S.B  ⊢ S.B ≠ 0 -/ omega⟩

def blk := S.cl (S.B + 2 * S.MX)
def Ok (c : ℕ → ℕ → ℕ) (y x : ℕ) : Prop := S.M.Good (S.tau (c (y + 1) (x + y % 2 * 2))) (S.sig (c y (x + 1)))
  (c (y + 1) (x + 1) % 8) (S.sig (c (y + 1) (x + 1))) (S.tau (c (y + 1) (x + 1)))
def Check (u : ℕ → ℕ → A) : Prop := (∀ x < S.B, S.blk (sh u S.B 0) 0 (x + 1) = S.blk u S.B (x + 1)) ∧
  (∀ y < S.B, ∀ x < 2, S.cl (2 * S.MX) u (y + 1) x = S.blk u (y + 1) x) ∧
  (∀ y < S.B, ∀ x < 2, S.cl (2 * S.MX) (sh u 0 S.B) (y + 1) x = S.blk u (y + 1) (S.B + x)) ∧
  ∀ y < S.B, ∀ x < S.B, S.Ok (S.blk u) y x
def K (u : ℕ → ℕ → A) : ℝ := if S.Check u then ∏ y ∈ range S.B, ∏ x ∈ range S.B, S.wt (S.blk u (y + 1) (x + 1)) else 0
def Ks (a b : ℕ) (u : ℕ → ℕ → A) : ℝ := ∏ j ∈ range a, ∏ i ∈ range b, S.K (sh u (j * S.B) (i * S.B))

variable {u v : ℕ → ℕ → A} {a b i j x y : ℕ}

theorem K_nonneg (u) : 0 ≤ S.K u := ite_nonneg (prod_nonneg fun _ _ => prod_nonneg fun _ _ => S.w0 _) le_rfl

theorem K_congr (h : ∀ y < 2 * S.B, ∀ x < 2 * S.B, u y x = v y x) : S.K u = S.K v := by
  have := S.par
  --> this : S.B % 2 = 0 ∧ S.MY % 2 = 0 ∧ 2 ≤ S.MX ∧ 2 * S.MX ≤ S.B ∧ S.MY < S.B
  have e w Y X y x (_ : S.MX + x < w ∧ X + w ≤ 2 * S.B ∧ Y + y ≤ S.B) : S.cl w (sh u Y X) y x = S.cl w (sh v Y X) y x :=
    (S.causal w y x (by omega)).congr (h _ (by omega) _ (by omega)) fun _ _ _ k => h _ (by unfold Before at k; omega) _ (by omega)
  have z (u : ℕ → ℕ → A) : sh u 0 0 = u := by ext; /-> x✝¹ x✝ : ℕ  ⊢ sh u 0 0 x✝¹ x✝ = u x✝¹ x✝ -/ simp [sh]
  have e0 w := e w 0 0
  --> e0 : ∀ (w y x : ℕ), S.MX + x < w ∧ 0 + w ≤ 2 * S.B ∧ 0 + y ≤ S.B → S.cl w (sh u 0 0) y x = S.cl w (sh v 0 0) y x
  rw [z, z] at e0
  --> e0 : ∀ (w y x : ℕ), S.MX + x < w ∧ 0 + w ≤ 2 * S.B ∧ 0 + y ≤ S.B → S.cl w u y x = S.cl w v y x
  refine if_congr ?_ (prod_congr rfl fun y hy => prod_congr rfl fun x hx => ?_) rfl
  --> ⊢ S.Check u ↔ S.Check v
  · simp +contextual (disch := omega) only [Check, Ok, blk, e, e0]
  --> y : ℕ;  hy : y ∈ range S.B;  x : ℕ;  hx : x ∈ range S.B
  --> ⊢ S.wt (S.blk u (y + 1) (x + 1)) = S.wt (S.blk v (y + 1) (x + 1))
  · rw [mem_range] at hx hy; rw [blk, e0]; /-> hy : y < S.B;  hx : x < S.B  ⊢ S.MX + (x + 1) < S.B + 2 * S.MX ∧ 0 + (S.B + 2 * S.MX) ≤ 2 * S.B ∧ 0 + (y + 1) ≤ S.B -/ omega

/-- Each cell is taken from the block that owns it. -/
def G (b : ℕ) (u : ℕ → ℕ → A) (y x : ℕ) : ℕ :=
  let Y := (y - 1) / S.B * S.B
  let X := min ((x - 1) / S.B) (b - 1) * S.B
  S.blk (sh u Y X) (y - Y) (x - X)

theorem G_eq (u) (h : i < b ∧ y ≤ S.B ∧ (y = 0 → j = 0) ∧ (x = 0 → i = 0) ∧ (S.B < x → i + 1 = b)) :
    S.G b u (j * S.B + y) (i * S.B + x) = S.blk (sh u (j * S.B) (i * S.B)) y x := by
  have e j y (h : y ≤ S.B ∧ (y = 0 → j = 0)) : (j * S.B + y - 1) / S.B = j := by
    rcases y with _ | y
    --> h✝ : i < b ∧ y ≤ S.B ∧ (y = 0 → j✝ = 0) ∧ (x = 0 → i = 0) ∧ (S.B < x → i + 1 = b)
    --> h : 0 ≤ S.B ∧ (0 = 0 → j = 0)  ⊢ (j * S.B + 0 - 1) / S.B = j
    · simp [h.2]
    --> h : y + 1 ≤ S.B ∧ (y + 1 = 0 → j = 0)  ⊢ (j * S.B + (y + 1) - 1) / S.B = j
    · exact (div_mod h.1 j).1
  have : min ((i * S.B + x - 1) / S.B) (b - 1) = i := by
    have := e i x
    --> this : x ≤ S.B ∧ (x = 0 → i = 0) → (i * S.B + x - 1) / S.B = i
    have := Nat.le_div_iff_mul_le (x := i) (y := i * S.B + x - 1) (NeZero.pos S.B)
    --> this : i ≤ (i * S.B + x - 1) / S.B ↔ i * S.B ≤ i * S.B + x - 1
    omega
  simp only [G, this, e j y (by omega), Nat.add_sub_cancel_left]

theorem even (j : ℕ) : j * S.B % 2 = 0 := by simp [Nat.mul_mod, S.par.1]

theorem G_ok (h : ∀ j < a, ∀ i < b, S.Check (sh u (j * S.B) (i * S.B))) (ha : y < a * S.B) (hb : x < b * S.B) :
    S.Ok (S.G b u) y x := by
  obtain ⟨j, hj, y, hy, rfl⟩ := split ha
  --> j : ℕ;  hj : j < a;  hy : y < S.B;  ha : j * S.B + y < a * S.B  ⊢ S.Ok (S.G b u) (j * S.B + y) x
  obtain ⟨i, hi, x, hx, rfl⟩ := split hb
  --> i : ℕ;  hi : i < b;  hx : x < S.B;  hb : i * S.B + x < b * S.B
  --> ⊢ S.Ok (S.G b u) (j * S.B + y) (i * S.B + x)
  simp only [Check, sh_sh, add_zero, ← add_one_mul] at h
  have below : S.G b u (j * S.B + y) (i * S.B + (x + 1)) = S.blk (sh u (j * S.B) (i * S.B)) y (x + 1) := by
    obtain _ | ⟨rfl, e⟩ : (y = 0 → j = 0) ∨ y = 0 ∧ j = j - 1 + 1 := by omega
    · exact S.G_eq u (by omega)
    --> ⊢ S.G b u (j * S.B + 0) (i * S.B + (x + 1)) = S.blk (sh u (j * S.B) (i * S.B)) 0 (x + 1)
    · rw [e, (h _ (by omega) i hi).1 x hx, add_zero, add_one_mul, S.G_eq u (by omega)]
  have side x (hx : x ≤ S.B + 1) : S.G b u (j * S.B + (y + 1)) (i * S.B + x) = S.blk (sh u (j * S.B) (i * S.B)) (y + 1) x := by
    obtain _ | ⟨rfl, e⟩ | ⟨rfl, e⟩ :
      ((x = 0 → i = 0) ∧ (S.B < x → i + 1 = b)) ∨ x = 0 ∧ i = i - 1 + 1 ∨ x = S.B + 1 ∧ i + 1 < b := by omega
    · exact S.G_eq u (by omega)
    --> ⊢ S.G b u (j * S.B + (y + 1)) (i * S.B + 0) = S.blk (sh u (j * S.B) (i * S.B)) (y + 1) 0
    · rw [← (h j hj i hi).2.1 y hy 0 two_pos, e, (h j hj _ (by omega)).2.2.1 y hy 0 two_pos, add_one_mul, add_assoc,
        S.G_eq u (by omega)]
    --> ⊢ S.G b u (j * S.B + (y + 1)) (i * S.B + (S.B + 1)) = S.blk (sh u (j * S.B) (i * S.B)) (y + 1) (S.B + 1)
    · rw [← (h j hj i hi).2.2.1 y hy 1 one_lt_two, (h j hj _ e).2.1 y hy 1 one_lt_two, ← add_assoc _ S.B, ← add_one_mul,
        S.G_eq u (by omega)]
  have := S.even j
  --> this : j * S.B % 2 = 0
  simp only [Ok, add_assoc, show (j * S.B + y) % 2 = y % 2 by omega]
  --> ⊢ S.M.Good (S.tau (S.G b u (j * S.B + (y + 1)) (i * S.B + (x + y % 2 * 2)))) (S.sig (S.G b u (j * S.B + y) (i * S.B + (x + 1)))) (S.G b u (j * S.B + (y + 1)) (i * S.B + (x + 1)) % 8) (S.sig (S.G b u (j * S.B + (y + 1)) (i * S.B + (x + 1)))) (S.tau (S.G b u (j * S.B + (y + 1)) (i * S.B + (x + 1))))
  rw [below, side _ (by omega), side _ (by omega)]
  --> ⊢ S.M.Good (S.tau (S.blk (sh u (j * S.B) (i * S.B)) (y + 1) (x + y % 2 * 2))) (S.sig (S.blk (sh u (j * S.B) (i * S.B)) y (x + 1))) (S.blk (sh u (j * S.B) (i * S.B)) (y + 1) (x + 1) % 8) (S.sig (S.blk (sh u (j * S.B) (i * S.B)) (y + 1) (x + 1))) (S.tau (S.blk (sh u (j * S.B) (i * S.B)) (y + 1) (x + 1)))
  exact (h j hj i hi).2.2.2 y hy x hx

theorem G_causal (y : ℕ) (hx : x < b * S.B) :
    Causal S.wt ((b + 1) * S.B) (S.MY + (y + 1)) (S.MX + (x + 1)) (S.G b · (y + 1) (x + 1)) := by
  obtain ⟨j, -, y, hy, rfl⟩ := split (Nat.le_mul_of_pos_right (y + 1) (NeZero.pos S.B))
  --> j : ℕ;  hy : y < S.B
  --> ⊢ Causal S.wt ((b + 1) * S.B) (S.MY + (j * S.B + y + 1)) (S.MX + (x + 1)) fun x_1 => S.G b x_1 (j * S.B + y + 1) (x + 1)
  obtain ⟨i, hi, x, hx, rfl⟩ := split hx
  --> i : ℕ;  hi : i < b;  hx✝ : x < S.B;  hx : i * S.B + x < b * S.B
  --> ⊢ Causal S.wt ((b + 1) * S.B) (S.MY + (j * S.B + y + 1)) (S.MX + (i * S.B + x + 1)) fun x_1 => S.G b x_1 (j * S.B + y + 1) (i * S.B + x + 1)
  have := S.par
  --> this : S.B % 2 = 0 ∧ S.MY % 2 = 0 ∧ 2 ≤ S.MX ∧ 2 * S.MX ≤ S.B ∧ S.MY < S.B
  have := S.even j
  --> this : j * S.B % 2 = 0
  have := Nat.mul_le_mul_right S.B hi
  --> this : i.succ * S.B ≤ b * S.B
  intro u
  --> u : ℕ → ℕ → A
  --> ⊢ ∃ F, Fair S.wt F ∧ ∀ (v : ℕ → ℕ → A), (∀ (Y X : ℕ), X < (b + 1) * S.B → Before Y X (S.MY + (j * S.B + y + 1)) (S.MX + (i * S.B + x + 1)) → v Y X = u Y X) → (fun x_1 => …) v = F (v (S.MY + (j * S.B + y + 1)) (S.MX + (i * S.B + x + 1)))
  obtain ⟨F, f, e⟩ := S.causal (S.B + 2 * S.MX) (y + 1) (x + 1) (by omega) (sh u (j * S.B) (i * S.B))
  --> F : A → ℕ;  f : Fair S.wt F
  --> e : ∀ (v : ℕ → ℕ → A), (∀ (Y X : ℕ), X < S.B + 2 * S.MX → Before Y X (S.MY + (y + 1)) (S.MX + (x + 1)) → v Y X = sh u (j * S.B) (i * S.B) Y X) → (fun x_1 => S.cl (S.B + 2 * S.MX) x_1 (y + 1) (x + 1)) v = F (v (S.MY + (y + 1)) (S.MX + (x + 1)))
  refine ⟨F, f, fun v h => (S.G_eq v (by omega)).trans ((e _ fun Y X p q => h _ _ ?_ ?_).trans ?_)⟩
  --> v : ℕ → ℕ → A
  --> h : ∀ (Y X : ℕ), X < (b + 1) * S.B → Before Y X (S.MY + (j * S.B + y + 1)) (S.MX + (i * S.B + x + 1)) → v Y X = u Y X
  --> Y X : ℕ;  p : X < S.B + 2 * S.MX;  q : Before Y X (S.MY + (y + 1)) (S.MX + (x + 1))
  --> ⊢ i * S.B + X < (b + 1) * S.B
  · simp only [Nat.succ_mul] at this ⊢; /-> this : i * S.B + S.B ≤ b * S.B  ⊢ i * S.B + X < b * S.B + S.B -/ omega
  --> v : ℕ → ℕ → A
  --> h : ∀ (Y X : ℕ), X < (b + 1) * S.B → Before Y X (S.MY + (j * S.B + y + 1)) (S.MX + (i * S.B + x + 1)) → v Y X = u Y X
  --> Y X : ℕ;  p : X < S.B + 2 * S.MX;  q : Before Y X (S.MY + (y + 1)) (S.MX + (x + 1))
  --> ⊢ Before (j * S.B + Y) (i * S.B + X) (S.MY + (j * S.B + y + 1)) (S.MX + (i * S.B + x + 1))
  · unfold Before at q ⊢; /-> q : Y < S.MY + (y + 1) ∨ Y = S.MY + (y + 1) ∧ ((S.MY + (y + 1)) % 2 = 1 ∧ X < S.MX + (x + 1) ∨ (S.MY + (y + 1)) % 2 = 0 ∧ S.MX + (x + 1) < X)  ⊢ j * S.B + Y < S.MY + (j * S.B + y + 1) ∨ j * S.B + Y = S.MY + (j * S.B + y + 1) ∧ ((S.MY + (j * S.B + y + 1)) % 2 = 1 ∧ i * S.B + X < S.MX + (i * S.B + x + 1) ∨ (S.MY + (j * S.B + y + 1)) % 2 = 0 ∧ S.MX + (i * S.B + x + 1) < i * S.B + X) -/ omega
  --> v : ℕ → ℕ → A
  --> h : ∀ (Y X : ℕ), X < (b + 1) * S.B → Before Y X (S.MY + (j * S.B + y + 1)) (S.MX + (i * S.B + x + 1)) → v Y X = u Y X
  --> ⊢ F (v (j * S.B + (S.MY + (y + 1))) (i * S.B + (S.MX + (x + 1)))) = …
  · congr 2 <;> omega

def col (W y i : ℕ) : ℕ := if y % 2 = 0 then i else W - 1 - i
def seq (b : ℕ) (u : ℕ → ℕ → A) (t : ℕ) : ℕ :=
  S.G b u (t / (b * S.B) + 1) (col (b * S.B) (t / (b * S.B)) (t % (b * S.B)) + 1)

theorem Ks_le (a b u) : S.Ks a b u ≤ ∏ t ∈ range (a * S.B * (b * S.B)),
    if Apart (hist (quads (b * S.B)) (S.seq b u) t) (quads (b * S.B) t) then S.wt (S.seq b u t) else 0 := by
  by_cases! h : ∃ j < a, ∃ i < b, ¬S.Check (sh u (j * S.B) (i * S.B))
  --> h : ∃ j < a, ∃ i < b, ¬S.Check (sh u (j * S.B) (i * S.B))
  · obtain ⟨j, hj, i, hi, h⟩ := h
    --> j : ℕ;  hj : j < a;  i : ℕ;  hi : i < b;  h : ¬S.Check (sh u (j * S.B) (i * S.B))
    exact (prod_eq_zero (mem_range.2 hj) (prod_eq_zero (mem_range.2 hi) (if_neg h))).trans_le
      (prod_nonneg fun _ _ => ite_nonneg (S.w0 _) le_rfl)
  --> h : ∀ j < a, ∀ i < b, S.Check (sh u (j * S.B) (i * S.B))
  refine le_of_eq (.trans ?_ (prod_congr rfl fun t ht => if_pos (S.M.sound
    (σ := fun y j => S.sig (S.G b u y (col (b * S.B) (y + 1) j + 1)))
    (fun y i => S.tau (S.G b u (y + 1) (col (b * S.B + 2) y i))) (fun y hy i j e => ?_) (mem_range.1 ht))).symm)
  --> ⊢ S.Ks a b u = ∏ t ∈ range (a * S.B * (b * S.B)), S.wt (S.seq b u t)
  · trans ∏ y ∈ range (a * S.B), ∏ x ∈ range (b * S.B), S.wt (S.G b u (y + 1) (x + 1))
    --> ⊢ S.Ks a b u = ∏ y ∈ range (a * S.B), ∏ x ∈ range (b * S.B), S.wt (S.G b u (y + 1) (x + 1))
    · simp only [prod_range_mul]
      --> ⊢ S.Ks a b u = ∏ j ∈ range a, ∏ y ∈ range S.B, ∏ j_1 ∈ range b, ∏ y_1 ∈ range S.B, S.wt (S.G b u (j * S.B + y + 1) (j_1 * S.B + y_1 + 1))
      refine prod_congr rfl fun j hj => (prod_congr rfl fun i hi => (if_pos (h j (mem_range.1 hj) i (mem_range.1 hi))).trans <|
        prod_congr rfl fun y hy => prod_congr rfl fun x hx => ?_).trans prod_comm
      --> j : ℕ;  hj : j ∈ range a;  i : ℕ;  hi : i ∈ range b;  y : ℕ;  hy : y ∈ range S.B;  x : ℕ
      --> hx : x ∈ range S.B
      --> ⊢ S.wt (S.blk (sh u (j * S.B) (i * S.B)) (y + 1) (x + 1)) = S.wt (S.G b u (j * S.B + y + 1) (i * S.B + x + 1))
      rw [mem_range] at hi hy hx
      --> hi : i < b;  hy : y < S.B;  hx : x < S.B
      --> ⊢ (fun x => …) x = (fun y_1 => S.wt (S.G b u (j * S.B + y + 1) (i * S.B + y_1 + 1))) x
      exact congrArg _ (S.G_eq u (by omega)).symm
    --> ⊢ ∏ y ∈ range (a * S.B), ∏ x ∈ range (b * S.B), S.wt (S.G b u (y + 1) (x + 1)) = …
    · rw [prod_range_mul _ (a * _)]
      --> ⊢ … = ∏ j ∈ range (a * S.B), ∏ y ∈ range (b * S.B), S.wt (S.seq b u (j * (b * S.B) + y))
      refine prod_congr rfl fun y _ => .trans ?_ (prod_congr (f := fun i => S.wt (S.G b u (y + 1) (col (b * S.B) y i + 1))) rfl
        fun i hi => by simp only [seq, div_mod (mem_range.1 hi)])
      --> y : ℕ;  x✝ : y ∈ range (a * S.B)
      --> ⊢ … = ∏ i ∈ range (b * S.B), S.wt (S.G b u (y + 1) (col (b * S.B) y i + 1))
      unfold col
      --> ⊢ … = ∏ i ∈ range (b * S.B), S.wt (S.G b u (y + 1) ((if y % 2 = 0 then i else b * S.B - 1 - i) + 1))
      split
      --> h✝ : y % 2 = 0
      --> ⊢ ∏ x ∈ range (b * S.B), S.wt (S.G b u (y + 1) (x + 1)) = ∏ x ∈ range (b * S.B), S.wt (S.G b u (y + 1) (x + 1))
      exacts [rfl, (prod_range_reflect _ _).symm]
  --> t : ℕ;  ht : t ∈ range (a * S.B * (b * S.B));  y : ℕ;  hy : y < a * S.B;  i j : ℕ
  --> e : i + (j + 1) = b * S.B
  --> ⊢ S.M.Good (S.tau (S.G b u (y + 1) (col (b * S.B + 2) y i))) (S.sig (S.G b u y (col (b * S.B) (y + 1) j + 1))) (S.seq b u (y * (b * S.B) + i) % 8) (S.sig (S.G b u (y + 1) (col (b * S.B) (y + 1 + 1) i + 1))) (S.tau (S.G b u (y + 1) (col (b * S.B + 2) y (i + 1))))
  · have := S.G_ok h hy (x := col (b * S.B) y i) (by unfold col; /-> ⊢ (if y % 2 = 0 then i else b * S.B - 1 - i) < b * S.B -/ split <;> omega)
    --> this : S.Ok (S.G b u) y (col (b * S.B) y i)
    simp only [seq, div_mod (show i < b * S.B by omega)]
    --> ⊢ S.M.Good … … (S.G b u (y + 1) (col (b * S.B) y i + 1) % 8) … …
    unfold Ok at this
    --> this : S.M.Good (S.tau (S.G b u (y + 1) (col (b * S.B) y i + y % 2 * 2))) (S.sig (S.G b u y (col (b * S.B) y i + 1))) (S.G b u (y + 1) (col (b * S.B) y i + 1) % 8) (S.sig (S.G b u (y + 1) (col (b * S.B) y i + 1))) (S.tau (S.G b u (y + 1) (col (b * S.B) y i + 1)))
    convert this using 3 <;> unfold col <;> split_ifs <;> omega

def fld (s : Fin (a + 1) → Fin (b + 1) → Fin S.B → Fin S.B → A) (y x : ℕ) : A :=
  s (.ofNat _ (y / S.B)) (.ofNat _ (x / S.B)) (.ofNat _ y) (.ofNat _ x)
def pos (a y : ℕ) : Fin (a + 1) × Fin S.B := (.ofNat _ (y / S.B), .ofNat _ y)

theorem pos_val (a y : ℕ) : (S.pos a y).1 * S.B + (S.pos a y).2 = y % ((a + 1) * S.B) := by
  rw [mul_comm (a + 1), Nat.mod_mul]; simp [pos]; /-> ⊢ y / S.B % (a + 1) * S.B + y % S.B = y % S.B + S.B * (y / S.B % (a + 1)) -/ ring

theorem pos_inj (h : S.pos a y = S.pos a x) (hy : y < (a + 1) * S.B) (hx : x < (a + 1) * S.B) : y = x := by
  rw [← Nat.mod_eq_of_lt hy, ← pos_val, h, pos_val, Nat.mod_eq_of_lt hx]

def K4 (p q r t : Fin S.B → Fin S.B → A) : ℝ := S.K (S.fld ![![p, q], ![r, t]])

theorem Ks_fld (s : Fin (a + 1) → Fin (b + 1) → Fin S.B → Fin S.B → A) (n m) : S.Ks n m (S.fld s) = ∏ j : Fin n, ∏ i : Fin m,
    S.K4 (s (.ofNat _ j) (.ofNat _ i)) (s (.ofNat _ j) (.ofNat _ (i + 1))) (s (.ofNat _ (j + 1)) (.ofNat _ i))
      (s (.ofNat _ (j + 1)) (.ofNat _ (i + 1))) := by
  simp only [Ks, prod_range]
  --> ⊢ ∏ i, ∏ i_1, S.K (sh (S.fld s) (↑i * S.B) (↑i_1 * S.B)) = …
  refine prod_congr rfl fun j _ => prod_congr rfl fun i _ => S.K_congr fun y hy x hx => ?_
  --> j : Fin n;  x✝¹ : j ∈ univ;  i : Fin m;  x✝ : i ∈ univ;  y : ℕ;  hy : y < 2 * S.B;  x : ℕ
  --> hx : x < 2 * S.B
  --> ⊢ sh (S.fld s) (↑j * S.B) (↑i * S.B) y x = S.fld ![![s (Fin.ofNat (a + 1) ↑j) (Fin.ofNat (b + 1) ↑i), s (Fin.ofNat (a + 1) ↑j) (Fin.ofNat (b + 1) (↑i + 1))], ![s (Fin.ofNat (a + 1) (↑j + 1)) (Fin.ofNat (b + 1) ↑i), s (Fin.ofNat (a + 1) (↑j + 1)) (Fin.ofNat (b + 1) (↑i + 1))]] y x
  have e j y : (j * S.B + y) / S.B = j + y / S.B ∧ Fin.ofNat S.B (j * S.B + y) = .ofNat _ y :=
    ⟨by rw [mul_comm, Nat.mul_add_div (NeZero.pos _)], Fin.ext (by simp)⟩
  --> e : ∀ (j y : ℕ), (j * S.B + y) / S.B = j + y / S.B ∧ Fin.ofNat S.B (j * S.B + y) = Fin.ofNat S.B y
  simp only [sh, fld, e]
  --> ⊢ s (Fin.ofNat (a + 1) (↑j + y / S.B)) (Fin.ofNat (b + 1) (↑i + x / S.B)) (Fin.ofNat S.B y) (Fin.ofNat S.B x) = … (Fin.ofNat (Nat.succ 0 + 1) (y / S.B)) (Fin.ofNat (Nat.succ 0 + 1) (x / S.B)) (Fin.ofNat S.B y) (Fin.ofNat S.B x)
  rw [← Nat.div_lt_iff_lt_mul (NeZero.pos _)] at hx hy
  --> hy : y / S.B < 2;  hx : x / S.B < 2
  interval_cases y / S.B <;> interval_cases x / S.B <;> rfl

variable [Nonempty A]

theorem expect_Ks (a b : ℕ) : 𝔼 s : Fin (a + 1) → Fin (b + 1) → _, S.Ks a b (S.fld s) ≤
    (2 ^ (a * S.B * 4) * Z (rect (b * S.B + 1) (a * S.B + 1)) : ℕ) := by
  grw [← phi_quads]
  --> ⊢ 𝔼 s, S.Ks a b (S.fld s) ≤ ↑(phi ((range (a * S.B * (b * S.B))).biUnion fun t => edges (quads (b * S.B) t)) ⊥)
  have := sis S.w0 (quads (b * S.B)) (fun s : _ → A => S.seq b fun y x => s (S.pos a y, S.pos b x)) (a * S.B * (b * S.B)) ?_ ∅
  --> this : 𝔼 x, (∏ t ∈ range (a * S.B * (b * S.B)), if Apart (hist (quads (b * S.B)) (S.seq b fun y x_1 => x (S.pos a y, S.pos b x_1)) t) (quads (b * S.B) t) then S.wt (S.seq b (fun y x_1 => x (S.pos a y, S.pos b x_1)) t) else 0) * ↑(phi ∅ (hist (quads (b * S.B)) (S.seq b fun y x_1 => x (S.pos a y, S.pos b x_1)) (a * S.B * (b * S.B)))) ≤ ↑(phi (((range (a * S.B * (b * S.B))).biUnion fun t => edges (quads (b * S.B) t)) ∪ ∅) ⊥)
  · simp only [phi_empty, Nat.cast_one, mul_one, union_empty] at this
    --> this : (𝔼 i, ∏ t ∈ range (a * S.B * (b * S.B)), if Apart (hist (quads (b * S.B)) (S.seq b fun y x => i (S.pos a y, S.pos b x)) t) (quads (b * S.B) t) then S.wt (S.seq b (fun y x => i (S.pos a y, S.pos b x)) t) else 0) ≤ ↑(phi … ⊥)
    exact le_of_eq_of_le (Fintype.expect_equiv ⟨fun s p => s p.1.1 p.2.1 p.1.2 p.2.2, fun s j i y x => s ((j, y), i, x),
      fun _ => rfl, fun _ => rfl⟩ _ _ fun _ => rfl) ((expect_le_expect fun s _ => S.Ks_le ..).trans this)
  --> ⊢ ∀ t < a * S.B * (b * S.B), ∃ i, ∀ (x : (Fin (a + 1) × Fin S.B) × Fin (b + 1) × Fin S.B → A), (∀ (a_2 : A), ∀ s < t, S.seq b (fun y x_1 => Function.update x i a_2 (S.pos a y, S.pos b x_1)) s = S.seq b (fun y x_1 => x (S.pos a y, S.pos b x_1)) s) ∧ Fair S.wt fun a_2 => S.seq b (fun y x_1 => Function.update x i a_2 (S.pos a y, S.pos b x_1)) t
  intro t ht
  --> t : ℕ;  ht : t < a * S.B * (b * S.B)
  --> ⊢ ∃ i, ∀ (x : …), (∀ (a_1 : A), ∀ s < t, S.seq b (fun y x_1 => Function.update x i a_1 (S.pos a y, S.pos b x_1)) s = …) ∧ Fair S.wt fun a_1 => S.seq b (fun y x_1 => Function.update x i a_1 (S.pos a y, S.pos b x_1)) t
  obtain ⟨y, hy, i, hi, rfl⟩ := split ht
  --> y : ℕ;  hy : y < a * S.B;  i : ℕ;  hi : i < b * S.B;  ht : y * (b * S.B) + i < a * S.B * (b * S.B)
  --> ⊢ ∃ i_1, ∀ (x : …), (∀ (a_1 : A), ∀ s < y * (b * S.B) + i, S.seq b (fun y x_1 => Function.update x i_1 a_1 (S.pos a y, S.pos b x_1)) s = …) ∧ Fair S.wt fun a_1 => S.seq b (fun y x_1 => Function.update x i_1 a_1 (S.pos a y, S.pos b x_1)) (y * (b * S.B) + i)
  have := S.par
  --> this : S.B % 2 = 0 ∧ S.MY % 2 = 0 ∧ 2 ≤ S.MX ∧ 2 * S.MX ≤ S.B ∧ S.MY < S.B
  have lt y {i} (hi : i < b * S.B) : col (b * S.B) y i < b * S.B := by unfold col; split <;> omega
  have := lt y hi
  --> this : col (b * S.B) y i < b * S.B
  have := add_one_mul a S.B
  --> this : (a + 1) * S.B = a * S.B + S.B
  have := add_one_mul b S.B
  --> this : (b + 1) * S.B = b * S.B + S.B
  let p := (S.pos a (S.MY + (y + 1)), S.pos b (S.MX + (col (b * S.B) y i + 1)))
  refine ⟨p, fun s => ?_⟩
  --> s : (Fin (a + 1) × Fin S.B) × Fin (b + 1) × Fin S.B → A
  --> ⊢ (∀ (a_1 : A), ∀ s_1 < y * (b * S.B) + i, S.seq b (fun y x => Function.update s p a_1 (S.pos a y, S.pos b x)) s_1 = S.seq b (fun y x => s (S.pos a y, S.pos b x)) s_1) ∧ Fair S.wt fun a_1 => S.seq b (fun y x => Function.update s p a_1 (S.pos a y, S.pos b x)) (y * (b * S.B) + i)
  have past c Y X (hX : X < (b + 1) * S.B) (h : Before Y X (S.MY + (y + 1)) (S.MX + (col (b * S.B) y i + 1))) :
      Function.update s p c (S.pos a Y, S.pos b X) = s (S.pos a Y, S.pos b X) := by
    refine Function.update_of_ne (fun e => ?_) ..
    --> e : (S.pos a Y, S.pos b X) = p  ⊢ False
    have := S.pos_inj (congrArg Prod.fst e)
    --> this : Y < (a + 1) * S.B → S.MY + (y + 1) < (a + 1) * S.B → Y = S.MY + (y + 1)
    have := S.pos_inj (congrArg Prod.snd e)
    --> this : X < (b + 1) * S.B → S.MX + (col (b * S.B) y i + 1) < (b + 1) * S.B → X = S.MX + (col (b * S.B) y i + 1)
    unfold Before at h; /-> h : Y < S.MY + (y + 1) ∨ Y = S.MY + (y + 1) ∧ ((S.MY + (y + 1)) % 2 = 1 ∧ X < S.MX + (col (b * S.B) y i + 1) ∨ (S.MY + (y + 1)) % 2 = 0 ∧ S.MX + (col (b * S.B) y i + 1) < X) -/ omega
  refine ⟨fun c t h => ?_, ?_⟩
  --> c : A;  h : t < y * (b * S.B) + i
  --> ⊢ S.seq b (fun y x => Function.update s p c (S.pos a y, S.pos b x)) t = S.seq b … t
  · obtain ⟨Y, -, j, hj, rfl⟩ := split (h.trans ht)
    --> Y j : ℕ;  hj : j < b * S.B;  h : Y * (b * S.B) + j < y * (b * S.B) + i
    --> ⊢ S.seq b … (Y * (b * S.B) + j) = S.seq b … (Y * (b * S.B) + j)
    have : Y < y ∨ Y = y ∧ j < i := by
      obtain k | rfl | k := lt_trichotomy Y y
      --> k : Y < y
      exacts [.inl k, by omega, by nlinarith]
    have k : Before (Y + 1) (col (b * S.B) Y j) (y + 1) (col (b * S.B) y i) := by unfold Before col; /-> ⊢ Y + 1 < y + 1 ∨ Y + 1 = y + 1 ∧ (((y + 1) % 2 = 1 ∧ (if Y % 2 = 0 then j else b * S.B - 1 - j) < if y % 2 = 0 then i else b * S.B - 1 - i) ∨ (y + 1) % 2 = 0 ∧ (if y % 2 = 0 then i else b * S.B - 1 - i) < if Y % 2 = 0 then j else b * S.B - 1 - j) -/ split_ifs <;> omega
    have := lt Y hj
    --> this : col (b * S.B) Y j < b * S.B
    simp only [seq, div_mod hj]
    --> ⊢ S.G b … (Y + 1) (col (b * S.B) Y j + 1) = S.G b … (Y + 1) (col (b * S.B) Y j + 1)
    refine (S.G_causal Y this).congr (past _ _ _ (by omega) ?_) fun _ _ hX l => past _ _ _ hX ?_
    --> ⊢ Before (S.MY + (Y + 1)) (S.MX + (col (b * S.B) Y j + 1)) (S.MY + (y + 1)) (S.MX + (col (b * S.B) y i + 1))
    · unfold Before at k ⊢; /-> k : Y + 1 < y + 1 ∨ Y + 1 = y + 1 ∧ ((y + 1) % 2 = 1 ∧ col (b * S.B) Y j < col (b * S.B) y i ∨ (y + 1) % 2 = 0 ∧ col (b * S.B) y i < col (b * S.B) Y j)  ⊢ S.MY + (Y + 1) < S.MY + (y + 1) ∨ S.MY + (Y + 1) = S.MY + (y + 1) ∧ ((S.MY + (y + 1)) % 2 = 1 ∧ S.MX + (col (b * S.B) Y j + 1) < S.MX + (col (b * S.B) y i + 1) ∨ (S.MY + (y + 1)) % 2 = 0 ∧ S.MX + (col (b * S.B) y i + 1) < S.MX + (col (b * S.B) Y j + 1)) -/ omega
    --> hX : x✝ < (b + 1) * S.B;  l : Before x✝¹ x✝ (S.MY + (Y + 1)) (S.MX + (col (b * S.B) Y j + 1))
    --> ⊢ Before x✝¹ x✝ (S.MY + (y + 1)) (S.MX + (col (b * S.B) y i + 1))
    · unfold Before at k l ⊢; omega
  --> ⊢ Fair S.wt fun a_1 => S.seq b (fun y x => Function.update s p a_1 (S.pos a y, S.pos b x)) (y * (b * S.B) + i)
  · obtain ⟨F, f, e⟩ := S.G_causal y (lt y hi) fun y x => s (S.pos a y, S.pos b x)
    --> F : A → ℕ;  f : Fair S.wt F
    --> e : ∀ (v : ℕ → ℕ → A), (∀ (Y X : ℕ), X < (b + 1) * S.B → Before Y X (S.MY + (y + 1)) (S.MX + (col (b * S.B) y i + 1)) → v Y X = s (S.pos a Y, S.pos b X)) → (fun x => S.G b x (y + 1) (col (b * S.B) y i + 1)) v = F (v (S.MY + (y + 1)) (S.MX + (col (b * S.B) y i + 1)))
    simp only [seq, div_mod hi, e _ (past _)]
    --> ⊢ Fair S.wt fun a_1 => F (Function.update s p a_1 (S.pos a (S.MY + (y + 1)), S.pos b (S.MX + (col (b * S.B) y i + 1))))
    simpa [p]

theorem moment {b : ℝ} (hb : value < b) (b0 : 0 ≤ b) (k : ℕ) : 𝔼 s : Fin (k + 1) → Fin (k + 1) → _,
    S.Ks (k + 1) (k + 1) (S.fld s) ^ ((k / (k + 1) : ℝ) ^ 2) ≤ Real.exp (b * S.B ^ 2 * k ^ 2) := by
  refine le_of_eq_of_le ?_ (torus (K := S.K4) (C := (b + 4) * S.B + b) (fun _ _ _ _ => S.K_nonneg _)
    (fun n m => le_of_eq_of_le ?_ ((S.expect_Ks n m).trans ?_)) k)
  --> ⊢ … = 𝔼 s, (∏ j, ∏ i, S.K4 (s j i) (s j (i + 1)) (s (j + 1) i) (s (j + 1) (i + 1))) ^ (↑k / (↑k + 1)) ^ 2
  · have (i : Fin (k + 1)) : .ofNat _ (i + 1) = i + 1 := Fin.ext (by simp [Fin.val_add])
    --> this : ∀ (i : Fin (k + 1)), Fin.ofNat (k + 1) (↑i + 1) = i + 1
    simp only [Ks_fld, this, Fin.ofNat_val_eq_self]
  --> n m : ℕ
  --> ⊢ 𝔼 s, ∏ j, ∏ i, S.K4 (s j.castSucc i.castSucc) (s j.castSucc i.succ) (s j.succ i.castSucc) (s j.succ i.succ) = 𝔼 s, S.Ks n m (S.fld s)
  · have {n} (i : Fin n) : .ofNat _ i = i.castSucc ∧ .ofNat _ (i + 1) = i.succ :=
      ⟨Fin.ofNat_val_eq_self i.castSucc, Fin.ofNat_val_eq_self i.succ⟩
    --> this : ∀ {n : ℕ} (i : Fin n), Fin.ofNat (n + 1) ↑i = i.castSucc ∧ Fin.ofNat (n + 1) (↑i + 1) = i.succ
    simp only [Ks_fld, this]
  --> n m : ℕ
  --> ⊢ ↑(2 ^ (n * S.B * 4) * Z (rect (m * S.B + 1) (n * S.B + 1))) ≤ Real.exp (((b + 4) * ↑S.B + b) * (↑n + ↑m + 1) + b * ↑S.B ^ 2 * ↑n * ↑m)
  · grw [Nat.cast_mul, Z_rect_le hb, Nat.cast_pow, show (2 : ℕ) ≤ Real.exp 1 from Real.exp_one_gt_two.le,
      ← Real.exp_nat_mul, ← Real.exp_add, Real.exp_le_exp, ← sub_nonneg]
    --> ⊢ 0 ≤ … + b * ↑S.B ^ 2 * ↑n * ↑m - (↑(n * S.B * 4) * 1 + b * ((↑(m * S.B) + 1) * (↑(n * S.B) + 1)))
    push_cast; ring_nf; /-> ⊢ 0 ≤ b * ↑S.B + b * ↑n + b * ↑m + ↑S.B * 4 + ↑S.B * ↑m * 4 -/ positivity

end
end Sim

open Chance MeasureTheory

theorem law_eq {n : ℕ} (hn : 0 < n) (T : ℕ) (e : Draw) : law.real {d | ∀ t < T, randint d t n = randint e t n} = (1 / n) ^ T := by
  have : ProbabilityTheory.iIndepFun (fun t d => randint d t n) law := indep_uniform.comp _ fun _ =>
    (measurable_from_nat (f := … (left out)
  have := congrArg ENNReal.toReal (this.measure_inter_preimage_eq_mul (range T) fun t _ => measurableSet_singleton (randint e t n))
  --> this : (law (⋂ i ∈ range T, (fun d => randint d i n) ⁻¹' {randint e i n})).toReal = (∏ i ∈ range T, law ((fun d => randint d i n) ⁻¹' {randint e i n})).toReal
  rw [ENNReal.toReal_prod] at this
  --> this : … = ∏ i ∈ range T, (law …).toReal
  refine .trans ?_ (this.trans ((prod_congr rfl fun t _ => law_randint t (randint_lt e t hn)).trans (by simp)))
  --> ⊢ … = (law (⋂ i ∈ range T, (fun d => randint d i n) ⁻¹' {randint e i n})).toReal
  exact congrArg law.real (by ext; /-> ⊢ x✝ ∈ … ↔ x✝ ∈ ⋂ i ∈ range T, … -/ simp)

noncomputable def field (n N : ℕ) (d : Draw) (y x : ℕ) : Fin (n + 1) :=
  ⟨randint d (y % N * N + x % N) (n + 1), randint_lt _ _ n.succ_pos⟩

theorem Sim.lower {n : ℕ} (S : Sim (Fin (n + 1)) I) (k : ℕ) {b γ : ℝ} (b0 : 0 ≤ b)
    (hγ : b * S.B ^ 2 * k ^ 2 + 20.8 ≤ γ * (k / (k + 1)) ^ 2)
    (h : 1 / 10 ^ 9 < law.real {d | Real.exp γ ≤ S.Ks (k + 1) (k + 1) (field n ((k + 1) * S.B) d)}) : Lower b := by
  refine le_of_not_gt fun hb => h.not_ge ?_
  --> hb : value < b
  --> ⊢ law.real {d | Real.exp γ ≤ S.Ks (k + 1) (k + 1) (field n ((k + 1) * S.B) d)} ≤ 1 / 10 ^ 9
  let s d (j i : Fin (k + 1)) (y x : Fin S.B) := field n ((k + 1) * S.B) d (j * S.B + y) (i * S.B + x)
  have e d : S.fld (s d) = field n ((k + 1) * S.B) d := by
    funext y x
    --> y x : ℕ  ⊢ S.fld (s d) y x = field n ((k + 1) * S.B) d y x
    refine (congrArg₂ (field _ _ d) (S.pos_val k y) (S.pos_val k x)).trans ?_
    --> ⊢ field n ((k + 1) * S.B) d (y % ((k + 1) * S.B)) (x % ((k + 1) * S.B)) = field n ((k + 1) * S.B) d y x
    simp only [field, Nat.mod_mod]
  have atom t : law.real {d | s d = t} ≤ (Fintype.card (Fin (k + 1) → Fin (k + 1) → Fin S.B → Fin S.B → Fin (n + 1)) : ℝ)⁻¹ := by
    obtain z | ⟨c, rfl⟩ := {d | s d = t}.eq_empty_or_nonempty
    --> z : {d | s d = t} = ∅
    · rw [z, measureReal_empty]; /-> ⊢ 0 ≤ (↑(Fintype.card (Fin (k + 1) → Fin (k + 1) → Fin S.B → Fin S.B → Fin (n + 1))))⁻¹ -/ positivity
    --> c : Draw
    --> ⊢ law.real {d | s d = s c} ≤ (↑(Fintype.card (Fin (k + 1) → Fin (k + 1) → Fin S.B → Fin S.B → Fin (n + 1))))⁻¹
    refine (measureReal_mono fun d (hd : _ = _) t ht => ?_).trans_eq
      ((law_eq n.succ_pos ((k + 1) * S.B * ((k + 1) * S.B)) c).trans (by simp [← pow_mul]; /-> ⊢ (↑n + 1) ^ ((k + 1) * S.B * ((k + 1) * S.B)) = (↑n + 1) ^ (S.B * S.B * (k + 1) * (k + 1)) -/ ring))
    --> d : Draw;  hd : s d = s c;  t : ℕ;  ht : t < (k + 1) * S.B * ((k + 1) * S.B)
    --> ⊢ randint d t n.succ = randint c t n.succ
    obtain ⟨y, hy, x, hx, rfl⟩ := split ht
    --> y : ℕ;  hy : y < (k + 1) * S.B;  x : ℕ;  hx : x < (k + 1) * S.B
    --> ht : y * ((k + 1) * S.B) + x < (k + 1) * S.B * ((k + 1) * S.B)
    --> ⊢ randint d (y * ((k + 1) * S.B) + x) n.succ = randint c (y * ((k + 1) * S.B) + x) n.succ
    simpa only [e, field, Nat.mod_eq_of_lt hy, Nat.mod_eq_of_lt hx] using congr((S.fld $hd y x).1)
  let X := univ.filter fun t : Fin (k + 1) → Fin (k + 1) → _ => Real.exp γ ≤ S.Ks (k + 1) (k + 1) (S.fld t)
  refine (measureReal_mono (s₂ := ⋃ t ∈ X, {d | s d = t}) (fun d hd => by simpa [X, e] using hd) (measure_ne_top _ _)).trans ?_
  --> ⊢ law.real (⋃ t ∈ X, {d | s d = t}) ≤ 1 / 10 ^ 9
  grw [measureReal_biUnion_finset_le, sum_le_card_nsmul _ _ _ fun t _ => atom t]
  --> ⊢ #X • (↑(Fintype.card (Fin (k + 1) → Fin (k + 1) → Fin S.B → Fin S.B → Fin (n + 1))))⁻¹ ≤ 1 / 10 ^ 9
  have m := S.moment hb b0 k
  --> m : 𝔼 s, S.Ks (k + 1) (k + 1) (S.fld s) ^ (↑k / (↑k + 1)) ^ 2 ≤ Real.exp (b * ↑S.B ^ 2 * ↑k ^ 2)
  have big : (10 : ℝ) ^ 9 ≤ Real.exp 20.8 := by
    grw [← show (30 : ℕ) * Real.log 2 ≤ 20.8 by push_cast; linarith [Real.log_two_lt_d9], Real.exp_nat_mul, Real.exp_log two_pos]
    --> ⊢ 10 ^ 9 ≤ 2 ^ 30
    norm_num
  grw [Fintype.expect_eq_sum_div_card, ← sum_le_univ_sum_of_nonneg (s := X), ← card_nsmul_le_sum X _ _ fun t ht =>
    Real.rpow_le_rpow (Real.exp_nonneg _) (mem_filter.1 ht).2 (sq_nonneg _), nsmul_eq_mul, ← Real.exp_mul, ← hγ, Real.exp_add, ← big] at m
  --> m : ↑(#X) * (Real.exp (b * ↑S.B ^ 2 * ↑k ^ 2) * 10 ^ 9) / ↑(Fintype.card (Fin (k + 1) → Fin (k + 1) → Fin S.B → Fin S.B → Fin (n + 1))) ≤ Real.exp (b * ↑S.B ^ 2 * ↑k ^ 2)
  · rw [nsmul_eq_mul]
    --> ⊢ ↑(#X) * (↑(Fintype.card (Fin (k + 1) → Fin (k + 1) → Fin S.B → Fin S.B → Fin (n + 1))))⁻¹ ≤ 1 / 10 ^ 9
    exact le_of_mul_le_mul_left (by linear_combination m / 10 ^ 9) (Real.exp_pos (b * S.B ^ 2 * k ^ 2))
  --> m : (∑ i, S.Ks (k + 1) (k + 1) (S.fld i) ^ (↑k / (↑k + 1)) ^ 2) / ↑(Fintype.card (Fin (k + 1) → Fin (k + 1) → Fin S.B → Fin S.B → Fin (n + 1))) ≤ Real.exp (b * ↑S.B ^ 2 * ↑k ^ 2)
  --> ⊢ ∀ (x : Fin (k + 1) → Fin (k + 1) → Fin S.B → Fin S.B → Fin (n + 1)), 0 ≤ S.Ks (k + 1) (k + 1) (S.fld x) ^ (↑k / (↑k + 1)) ^ 2
  · exact fun _ => Real.rpow_nonneg (prod_nonneg fun _ _ => prod_nonneg fun _ _ => S.K_nonneg _) _

end Low

end

section -- Low.Main


/-! The numerics program is a `Sim`. -/
namespace Low
open Finset Numerics Chance
open scoped BigOperators
noncomputable section

notation "pK" => 9
notation "pB" => 4000
notation "pY" => 96
notation "pX" => 150

def mach : Mach (Fin 5 → ℕ) where
  L σ A x B := ∃ κ : ℕ → ℕ, (∀ i, A i = κ (lL σ (i + 1))) ∧ x = κ (lL σ 0) ∧ ∀ i, B i = κ i
  T τ A a v B := ∃ κ : ℕ → ℕ, (∀ i, B i = κ (lT τ (i + 2))) ∧ a = κ (lT τ 0) ∧ v = κ (lT τ 1) ∧ ∀ i, A i = κ i
  ontoL _ B := ⟨_, _, fun l => B (.ofNat 5 l), fun _ => rfl, rfl, by simp⟩
  ontoT _ A := ⟨_, _, _, fun l => A (.ofNat 5 l), fun _ => rfl, rfl, rfl, by simp⟩

theorem of_good {t s m s2 t2} (h : good t s m s2 t2 ≠ 0) : mach.Good t s m s2 t2 := by
  obtain ⟨⟨n1, n2, n3, ea, eb, m1, m2, e⟩, -⟩ := ite_ne_right_iff.1 h
  --> n1 : lT t 0 ≠ lT t 1;  n2 : dn t (lL s 0) ≠ 2 * lT t 0;  n3 : dn t (lL s 0) ≠ 2 * lT t 1
  --> ea : (fun l => find t s m s2 t2 5 l) (2 * lT t 0) = up (lL s2 0)
  --> eb : (fun l => find t s m s2 t2 5 l) (dn t (lL s 0)) = 2 * lT t2 1
  --> m1 : m % 4 = 0 ∨ (fun l => find t s m s2 t2 5 l) (2 * lT t 1) = tgt m s2 t2
  --> m2 : m < 4 ∨ up (lL s2 0) = 2 * lT t2 1
  --> e : ∀ i < 5, (fun l => find t s m s2 t2 5 l) (2 * i) = up (lL s2 (i + 1)) ∧ (fun l => find t s m s2 t2 5 l) (dn t (lL s (i + 1))) = 2 * lT t2 (i + 2)
  beta_reduce at ea eb m1 e
  --> ea : find t s m s2 t2 5 (2 * lT t 0) = up (lL s2 0)
  --> eb : find t s m s2 t2 5 (dn t (lL s 0)) = 2 * lT t2 1
  --> m1 : m % 4 = 0 ∨ find t s m s2 t2 5 (2 * lT t 1) = tgt m s2 t2
  --> e : ∀ i < 5, find t s m s2 t2 5 (2 * i) = up (lL s2 (i + 1)) ∧ find t s m s2 t2 5 (dn t (lL s (i + 1))) = 2 * lT t2 (i + 2)
  refine ⟨⟨_, _, _, _, _, _, ⟨(2 * ·), fun _ => rfl, rfl, rfl, fun _ => rfl⟩,
    ⟨dn t, fun _ => rfl, rfl, by simp [dn]⟩, by simpa, n2, n3⟩, ?_⟩
  --> ⊢ ∀ (A : Fin 5 → ℕ) (a : ℕ) (B : Fin 5 → ℕ) (n b : ℕ) (C : Fin 5 → ℕ), mach.L s2 A a B → mach.T t2 B n b C → ∃ v B, mach.T t A a v B ∧ mach.L s C b B ∧ (m % 4 = 0 ∨ v = if m % 4 = 1 then n else if m % 4 = 2 then a else b) ∧ (m < 4 ∨ a = b)
  rintro A _ B _ _ C ⟨κ, hA, rfl, hB⟩ ⟨μ, hC, rfl, rfl, hB'⟩
  --> A B C : Fin 5 → ℕ;  κ : ℕ → ℕ;  hA : ∀ (i : Fin 5), A i = κ (lL s2 (↑i + 1))
  --> hB : ∀ (i : Fin 5), B i = κ ↑i;  μ : ℕ → ℕ;  hC : ∀ (i : Fin 5), C i = μ (lT t2 (↑i + 2))
  --> hB' : ∀ (i : Fin 5), B i = μ ↑i
  --> ⊢ ∃ v B, mach.T t A (κ (lL s2 0)) v B ∧ mach.L s C (μ (lT t2 1)) B ∧ (m % 4 = 0 ∨ v = if m % 4 = 1 then μ (lT t2 0) else if m % 4 = 2 then κ (lL s2 0) else μ (lT t2 1)) ∧ (m < 4 ∨ κ (lL s2 0) = μ (lT t2 1))
  obtain ⟨ν, u, v⟩ : ∃ ν : ℕ → ℕ, (∀ l, ν (up l) = κ l) ∧ ∀ l, ν (2 * l) = μ l := by
    refine ⟨fun l => if l % 2 = 0 then μ (l / 2) else κ (l / 2), fun l => ?_, by simp⟩
    --> l : ℕ  ⊢ (fun l => if l % 2 = 0 then μ (l / 2) else κ (l / 2)) (up l) = κ l
    by_cases h : l < 5
    --> h : l < 5
    · simpa [up, h, hB'] using hB ⟨l, h⟩
    --> h : ¬l < 5
    · simp [up, h, Nat.mul_add_div]
  refine ⟨_, _, ⟨fun l => ν (find t s m s2 t2 5 (2 * l)), fun _ => rfl, by simp [ea, u], rfl, by simp [hA, e, u]⟩,
    ⟨fun l => ν (find t s m s2 t2 5 (dn t l)), by simp [hC, e, v], by simp [eb, v], by simp [dn]⟩,
    m1.imp_right fun h => by simp only [h, tgt, apply_ite ν, u, v], m2.imp_right fun h => by rw [← u, h, v]⟩

theorem of_ok {e f g} (h : ok e f g = 1) :
    mach.Good (e / 4294967296 % 524288) (f / 2097152 % 2048) (g % 8) (g / 2097152 % 2048) (g / 4294967296 % 524288) := by
  have h := (ite_ne_right_iff.1 (h.trans_ne one_ne_zero)).1
  --> h : TR (8 * (e / 4294967296 % 524288 + f / 2097152 % 2048 % 128) + g % 8) = 1 + f / 2097152 % 2048 + 2048 * (g / 2097152 % 1073741824)
  generalize hi : 8 * _ + g % 8 = i at h
  --> i : ℕ;  hi : 8 * (e / 4294967296 % 524288 + f / 2097152 % 2048 % 128) + g % 8 = i
  --> h : TR i = 1 + f / 2097152 % 2048 + 2048 * (g / 2097152 % 1073741824)
  simp only [TR] at h
  --> h : (if OUT i = 0 ∨ good (i / 8 - cs (i / 8) % 2048 % 128) (cs (i / 8) % 2048) (i % 8) (OUT i / 2097152 % 2048) (OUT i / 4294967296 % 524288) = 0 then 0 else 1 + cs (i / 8) % 2048 + 2048 * (OUT i / 2097152 % 1073741824)) = …
  split at h
  --> h✝ : OUT i = 0 ∨ good (i / 8 - cs (i / 8) % 2048 % 128) (cs (i / 8) % 2048) (i % 8) (OUT i / 2097152 % 2048) (OUT i / 4294967296 % 524288) = 0
  --> h : 0 = 1 + f / 2097152 % 2048 + 2048 * (g / 2097152 % 1073741824)
  · omega
  --> h✝ : ¬(OUT i = 0 ∨ good (i / 8 - cs (i / 8) % 2048 % 128) (cs (i / 8) % 2048) (i % 8) (OUT i / 2097152 % 2048) (OUT i / 4294967296 % 524288) = 0)
  --> h : 1 + cs (i / 8) % 2048 + 2048 * (OUT i / 2097152 % 1073741824) = 1 + f / 2097152 % 2048 + 2048 * (g / 2097152 % 1073741824)
  rename_i k
  --> k : ¬(OUT i = 0 ∨ good (i / 8 - cs (i / 8) % 2048 % 128) (cs (i / 8) % 2048) (i % 8) (OUT i / 2097152 % 2048) (OUT i / 4294967296 % 524288) = 0)
  have := of_good (not_or.1 k).2
  --> this : mach.Good (i / 8 - cs (i / 8) % 2048 % 128) (cs (i / 8) % 2048) (i % 8) (OUT i / 2097152 % 2048) (OUT i / 4294967296 % 524288)
  clear * - this h hi
  have a : cs (i / 8) % 2048 = f / 2097152 % 2048 ∧ OUT i / 2097152 % 1073741824 = g / 2097152 % 1073741824 := by omega
  have b x : x / 4294967296 % 524288 = x / 2097152 % 1073741824 / 2048 := by omega
  rw [b (OUT i), a.1, a.2, ← b, ← Nat.mod_mod_of_dvd (OUT i / _) (show 2048 ∣ 1073741824 by simp), a.2] at this
  --> this : mach.Good (i / 8 - f / 2097152 % 2048 % 128) (f / 2097152 % 2048) (i % 8) (g / 2097152 % 1073741824 % 2048) (g / 4294967296 % 524288)
  clear a b h
  convert this using 1 <;> omega

def wt (e : ℕ) : ℝ := Real.exp (gain e / 68719476736)

theorem fair_pick (H : Facts) (t1 t2 t3 t4 t5 t6 t7 c e) : Fair wt fun r : Fin 262143 => fin (pick r t1 t2 t3 t4 t5 t6 t7) c e := by
  intro m _
  --> m : ℕ;  a✝ : m < 8
  --> ⊢ (𝔼 a, if (fun r => …) a % 8 = m then wt ((fun r => fin (pick (↑r) t1 t2 t3 t4 t5 t6 t7) c e) a) else 0) ≤ 1
  obtain ⟨a, n, hn, h⟩ : ∃ a, ∃ n < 262144, ∀ r < 262143, pick r t1 t2 t3 t4 t5 t6 t7 % 8 = m →
      pick r t1 t2 t3 t4 t5 t6 t7 / 8 = n ∧ a ≤ r ∧ r < a + n := by
    let t m := [0, t1, t2, t3, t4, t5, t6, t7].getD m 262143
    refine ⟨t m, min (t (m + 1) - t m) 262143, by omega, fun r hr => ?_⟩
    --> r : ℕ;  hr : r < 262143
    --> ⊢ pick r t1 t2 t3 t4 t5 t6 t7 % 8 = m → pick r t1 t2 t3 t4 t5 t6 t7 / 8 = min (t (m + 1) - t m) 262143 ∧ t m ≤ r ∧ r < t m + min (t (m + 1) - t m) 262143
    clear * - hr
    unfold pick
    split_ifs <;> rintro rfl <;> simp [t] <;> omega
  rw [Fintype.expect_eq_sum_div_card, div_le_one (by simp), ← sum_filter, sum_eq_card_nsmul (b := Real.exp (lg (262143 - n) / 68719476736))]
  --> ⊢ #{a | …} • Real.exp (↑(lg (262143 - n)) / 68719476736) ≤ ↑(Fintype.card (Fin 262143))
  · grw [nsmul_eq_mul, card_le_card_of_injOn (t := Ico a (a + n)) Fin.val (fun r hr => ?_) Fin.val_injective.injOn]
    --> ⊢ ↑(#(Ico a (a + n))) * Real.exp (↑(lg (262143 - n)) / 68719476736) ≤ ↑(Fintype.card (Fin 262143))
    · simpa using H.1 n hn
    --> r : Fin 262143;  hr : r ∈ ↑{a | (fun r => fin (pick (↑r) t1 t2 t3 t4 t5 t6 t7) c e) a % 8 = m}
    --> ⊢ ↑r ∈ ↑(Ico a (a + n))
    · have : (_ + _) % 8 = m := (mem_filter.1 hr).2
      --> this : (pick (↑r) t1 t2 t3 t4 t5 t6 t7 + 2097152 * rest (OUT (c + pick (↑r) t1 t2 t3 t4 t5 t6 t7 % 8)) e) % 8 = m
      exact mem_Ico.2 (h r r.2 (by omega)).2
  --> ⊢ ∀ a ∈ {a | …}, … = Real.exp (↑(lg (262143 - n)) / 68719476736)
  · intro r hr
    --> r : Fin 262143;  hr : r ∈ {a | (fun r => fin (pick (↑r) t1 t2 t3 t4 t5 t6 t7) c e) a % 8 = m}
    --> ⊢ wt ((fun r => fin (pick (↑r) t1 t2 t3 t4 t5 t6 t7) c e) r) = Real.exp (↑(lg (262143 - n)) / 68719476736)
    have : (_ + _) % 8 = m := (mem_filter.1 hr).2
    --> this : (pick (↑r) t1 t2 t3 t4 t5 t6 t7 + 2097152 * rest (OUT (c + pick (↑r) t1 t2 t3 t4 t5 t6 t7 % 8)) e) % 8 = m
    have := (h r r.2 (by omega)).1
    --> this : pick (↑r) t1 t2 t3 t4 t5 t6 t7 / 8 = n
    rw [wt, gain, show fin _ c e / 8 % 262144 = n by unfold fin; /-> ⊢ (pick (↑r) t1 t2 t3 t4 t5 t6 t7 + 2097152 * rest (OUT (c + pick (↑r) t1 t2 t3 t4 t5 t6 t7 % 8)) e) / 8 % 262144 = n -/ omega]

def step (w : ℕ) (u : ℕ → ℕ → ℕ) (S : ℕ → ℕ) (t : ℕ) : ℕ :=
  let k := t % 6
  let i := if k = 0 then t / 6 % w else 0
  let e := if t = 0 then 0 else S (t - 1 - (k + 5) % 6)
  let g := if t = 0 then 0 else if e / 2305843009213693952 < k then 0 else S (t - 6 - k - 12 * i)
  let x e o j := if e < (6 - j) * 2305843009213693952 then 0 else S (t - j - o)
  let xs {α} (f : ℕ → ℕ → ℕ → ℕ → ℕ → α) e o := f (S (t - 5 - o)) (x e o 4) (x e o 3) (x e o 2) (x e o 1)
  if t = 0 then start 0 else if k ≠ 0 then
    if e / 2305843009213693952 < k then 0 else if e % 2097152 = 0 then 4611688217451696128 else xs (vec k e g) g k
  else if i = 0 ∨ t / 6 / w = 0 then start e else
    xs (xs (move (u (t / 6 / w) (if t / 6 / w % 2 = 1 then i else w - i)) e (S (t - 1 - (12 * i - 1))) g) e 0) g (12 * i)

def site (w : ℕ) (u : ℕ → ℕ → ℕ) (s : ℕ) : ℕ := u (s / w) (if s / w % 2 = 1 then s % w else w - s % w)

theorem step_congr {w u v S S' t} (h : ∀ s < t, S s = S' s) (e : t / 6 % w ≠ 0 → site w u (t / 6) = site w v (t / 6)) :
    step w u S t = step w v S' t := by
  refine if_ctx_congr .rfl (fun _ => rfl) fun t0 => ?_
  --> t0 : ¬t = 0  ⊢ (long)
  simp (disch := omega) only [h]
  refine if_ctx_congr .rfl (fun _ => rfl) fun k => if_ctx_congr .rfl (fun _ => rfl) fun i => ?_
  --> k : ¬t % 6 ≠ 0;  i : ¬((if t % 6 = 0 then t / 6 % w else 0) = 0 ∨ t / 6 / w = 0)  ⊢ (long)
  unfold site at e
  --> e : t / 6 % w ≠ 0 → u (t / 6 / w) (if t / 6 / w % 2 = 1 then t / 6 % w else w - t / 6 % w) = v (t / 6 / w) (if t / 6 / w % 2 = 1 then t / 6 % w else w - t / 6 % w)
  --> ⊢ (long)
  rw [if_pos (not_not.1 k)] at i ⊢
  --> i : ¬(t / 6 % w = 0 ∨ t / 6 / w = 0)  ⊢ (long)
  rw [e (not_or.1 i).1]

theorem step_fair (H : Facts) {w s} (S) (h : s % w ≠ 0 ∧ s / w ≠ 0) :
    ∃ F : ℕ → ℕ, Fair wt (fun r : Fin 262143 => F r) ∧ ∀ u, step w u S (6 * s) = F (site w u s) := by
  have : 6 * s ≠ 0 ∧ 6 * s % 6 = 0 ∧ 6 * s / 6 = s := by have := Nat.mod_le s w; /-> this : s % w ≤ s -/ omega
  refine ⟨fun r => step w (fun _ _ => r) S (6 * s), ?_, fun u => ?_⟩ <;>
    simp only [step, site, this, h, ne_eq, not_true, or_self, if_true, if_false]
  unfold move
  with_reducible apply fair_pick H

def run (w : ℕ) (u : ℕ → ℕ → ℕ) (t : ℕ) : ℕ := step w u (fun s => if s < t then run w u s else 0) t

theorem eq_run {w u S} (h : ∀ t, S t = step w u S t) (t) : S t = run w u t := by
  induction t using Nat.strong_induction_on with
  --> ih : ∀ m < t, S m = run w u m
  | _ t ih => rw [h, run]; /-> ⊢ step w u S t = step w u (fun s => if s < t then run w u s else 0) t -/ exact step_congr (by simp +contextual [ih]) fun _ => rfl

theorem run_eq {w u v} (t) (h : ∀ s, 6 * s < t → s % w ≠ 0 → site w v s = site w u s) : run w v t = step w v (run w u) t := by
  have e u t : run w u t = step w u (run w u) t := by rw [run]; /-> ⊢ step w u (fun s => if s < t then run w u s else 0) t = step w u (run w u) t -/ exact step_congr (by simp +contextual) fun _ => rfl
  induction t using Nat.strong_induction_on with
  | _ t ih =>
    --> ih : ∀ m < t, (∀ (s : ℕ), 6 * s < m → s % w ≠ 0 → site w v s = site w u s) → run w v m = step w v (run w u) m
    refine (e ..).trans (step_congr (fun s hs => ?_) fun _ => rfl)
    --> s : ℕ;  hs : s < t  ⊢ run w v s = run w u s
    rw [ih s hs fun _ _ => h _ (by omega), e]
    --> ⊢ step w v (run w u) s = step w u (run w u) s
    exact step_congr (fun _ _ => rfl) (h _ (by omega))

def sim (H : Facts) : Sim (Fin (262142 + 1)) (Fin 5 → ℕ) where
  B := pB
  MY := pY
  MX := pX
  cl w u y x := run w (u · ·) (idx w y x)
  wt := wt
  M := mach
  sig e := e / 2097152 % 2048
  tau e := e / 4294967296 % 524288
  par := by decide
  w0 _ := Real.exp_nonneg _
  causal w y x h u := by
    --> ⊢ ∃ F, Fair wt F ∧ ∀ (v : ℕ → ℕ → Fin (262142 + 1)), (∀ (Y X : ℕ), X < w → Before Y X (96 + y) (150 + x) → v Y X = u Y X) → (fun x_1 => run w (fun x1 x2 => ↑(x_1 x1 x2)) (idx w y x)) v = F (v (96 + y) (150 + x))
    have lt : (if y % 2 = 1 then pX + x else w - (pX + x)) < w := by split <;> omega
    have dm := div_mod lt (pY + y)
    --> dm : ((96 + y) * w + if y % 2 = 1 then 150 + x else w - (150 + x)) / w = 96 + y ∧ ((96 + y) * w + if y % 2 = 1 then 150 + x else w - (150 + x)) % w = if y % 2 = 1 then 150 + x else w - (150 + x)
    obtain ⟨F, f, e⟩ := step_fair H (run w (u · ·)) ⟨dm.2.trans_ne (by split <;> omega), dm.1.trans_ne (by omega)⟩
    --> F : ℕ → ℕ;  f : Fair wt fun r => F ↑r
    --> e : ∀ (u_1 : ℕ → ℕ → ℕ), step w u_1 (run w fun x1 x2 => ↑(u x1 x2)) (6 * ((96 + y) * w + if y % 2 = 1 then 150 + x else w - (150 + x))) = F (site w u_1 ((96 + y) * w + if y % 2 = 1 then 150 + x else w - (150 + x)))
    refine ⟨_, f, fun v p => (run_eq _ fun s a b => ?_).trans ((e _).trans ?_)⟩
    --> v : ℕ → ℕ → Fin (262142 + 1);  p : ∀ (Y X : ℕ), X < w → Before Y X (96 + y) (150 + x) → v Y X = u Y X
    --> s : ℕ;  a : 6 * s < idx w y x;  b : s % w ≠ 0
    --> ⊢ site w (fun x1 x2 => ↑(v x1 x2)) s = site w (fun x1 x2 => ↑(u x1 x2)) s
    · obtain ⟨Y, hY, i, hi, rfl⟩ := split (t := s) (H := pY + y + 1) (W := w) (by rw [idx] at a; rw [Nat.succ_mul]; /-> a : 6 * s < 6 * ((96 + y) * w + if y % 2 = 1 then 150 + x else w - (150 + x))  ⊢ s < (96 + y) * w + w -/ omega)
      --> Y : ℕ;  hY : Y < 96 + y + 1;  i : ℕ;  hi : i < w;  a : 6 * (Y * w + i) < idx w y x
      --> b : (Y * w + i) % w ≠ 0
      --> ⊢ site w (fun x1 x2 => ↑(v x1 x2)) (Y * w + i) = site w (fun x1 x2 => ↑(u x1 x2)) (Y * w + i)
      simp only [site, div_mod hi, idx] at a b ⊢
      --> a : 6 * (Y * w + i) < 6 * ((96 + y) * w + if y % 2 = 1 then 150 + x else w - (150 + x));  b : i ≠ 0
      --> ⊢ ↑(v Y (if Y % 2 = 1 then i else w - i)) = ↑(u Y (if Y % 2 = 1 then i else w - i))
      clear dm lt
      refine congrArg _ (p _ _ (by split <;> omega) ((Nat.lt_succ_iff_lt_or_eq.1 hY).imp_right ?_))
      --> ⊢ Y = 96 + y → Y = 96 + y ∧ ((96 + y) % 2 = 1 ∧ (if Y % 2 = 1 then i else w - i) < 150 + x ∨ (96 + y) % 2 = 0 ∧ 150 + x < if Y % 2 = 1 then i else w - i)
      rintro rfl
      --> hY : 96 + y < 96 + y + 1
      --> a : 6 * ((96 + y) * w + i) < 6 * ((96 + y) * w + if y % 2 = 1 then 150 + x else w - (150 + x))
      --> ⊢ 96 + y = 96 + y ∧ ((96 + y) % 2 = 1 ∧ (if (96 + y) % 2 = 1 then i else w - i) < 150 + x ∨ (96 + y) % 2 = 0 ∧ 150 + x < if (96 + y) % 2 = 1 then i else w - i)
      split_ifs at a ⊢ <;> omega
    --> v : ℕ → ℕ → Fin (262142 + 1);  p : ∀ (Y X : ℕ), X < w → Before Y X (96 + y) (150 + x) → v Y X = u Y X
    --> ⊢ F (site w (fun x1 x2 => ↑(v x1 x2)) ((96 + y) * w + if y % 2 = 1 then 150 + x else w - (150 + x))) = F ↑(v (96 + y) (150 + x))
    · simp only [site, dm]
      --> ⊢ F ↑(v (96 + y) (if (96 + y) % 2 = 1 then … else w - if y % 2 = 1 then 150 + x else w - (150 + x))) = F ↑(v (96 + y) (150 + x))
      refine congrArg (fun x => F (v (pY + y) x)) ?_
      --> ⊢ … = 150 + x
      clear dm lt
      split_ifs <;> omega

theorem block_le (H : Facts) (d Y X) : block d Y X ≤ (sim H).K (sh (field 262142 ((pK + 1) * pB) d) Y X) := by
  have s := eq_run (w := pB + 2 * pX) (u := sh (seed d) Y X) (S := block.S d Y X) fun t => by
    --> t : ℕ  ⊢ block.S d Y X t = step (4000 + 2 * 150) (sh (seed d) Y X) (block.S d Y X) t
    rw [block.S]; simp only [step, sh, Nat.reduceSub, Nat.reduceMul, Nat.reduceAdd, Nat.sub_zero]
  --> s : ∀ (t : ℕ), block.S d Y X t = run (4000 + 2 * 150) (sh (seed d) Y X) t
  have q y x w := eq_run (w := w) (u := sh (sh (seed d) Y X) y x) (S := block.Q d Y X y x w) fun t => by
    --> y x w t : ℕ  ⊢ block.Q d Y X y x w t = step w (sh (sh (seed d) Y X) y x) (block.Q d Y X y x w) t
    rw [block.Q, sh_sh]; simp only [step, sh, Nat.reduceSub, Nat.reduceMul, Nat.sub_zero]
  --> q : ∀ (y x w t : ℕ), block.Q d Y X y x w t = run w (sh (sh (seed d) Y X) y x) t
  unfold block
  extract_lets cell seam
  --> cell : ℕ → ℕ → ℕ;  seam : ℕ → ℕ → ℕ → ℕ → ℕ → ℕ → ℕ → ℕ
  --> ⊢ (if seam 4000 0 4300 0 1 1 4000 = 0 ∧ seam 0 0 300 1 0 4000 2 = 0 ∧ seam 0 4000 300 1 0 4000 2 = 0 ∧ ∀ y < 4000, ∀ x < 4000, ok (cell (y + 1) (x + y % 2 * 2)) (cell y (x + 1)) (cell (y + 1) (x + 1)) = 1 then Real.exp (↑(∑ y ∈ range 4000, ∑ x ∈ range 4000, gain (cell (y + 1) (x + 1))) / 68719476736) else 0) ≤ …
  split
  swap; /-> h✝ : ¬(seam 4000 0 4300 0 1 1 4000 = 0 ∧ seam 0 0 300 1 0 4000 2 = 0 ∧ seam 0 4000 300 1 0 4000 2 = 0 ∧ ∀ y < 4000, ∀ x < 4000, ok (cell (y + 1) (x + y % 2 * 2)) (cell y (x + 1)) (cell (y + 1) (x + 1)) = 1)  ⊢ 0 ≤ (sim H).K (sh (field 262142 ((9 + 1) * 4000) d) Y X) -/ exact Sim.K_nonneg ..
  --> h✝ : seam 4000 0 4300 0 1 1 4000 = 0 ∧ seam 0 0 300 1 0 4000 2 = 0 ∧ seam 0 4000 300 1 0 4000 2 = 0 ∧ ∀ y < 4000, ∀ x < 4000, ok (cell (y + 1) (x + y % 2 * 2)) (cell y (x + 1)) (cell (y + 1) (x + 1)) = 1
  --> ⊢ Real.exp (↑(∑ y ∈ range 4000, ∑ x ∈ range 4000, gain (cell (y + 1) (x + 1))) / 68719476736) ≤ (sim H).K (sh (field 262142 ((9 + 1) * 4000) d) Y X)
  rename_i h
  --> h : seam 4000 0 4300 0 1 1 4000 = 0 ∧ seam 0 0 300 1 0 4000 2 = 0 ∧ seam 0 4000 300 1 0 4000 2 = 0 ∧ ∀ y < 4000, ∀ x < 4000, ok (cell (y + 1) (x + y % 2 * 2)) (cell y (x + 1)) (cell (y + 1) (x + 1)) = 1
  simp only [seam, cell, s, q, sum_eq_zero_iff, mem_range, ite_eq_left_iff, one_ne_zero, imp_false, not_not, zero_add,
    add_zero, sh_sh _ _ _ 0 0] at h
  obtain ⟨a, b, c, e⟩ := h
  --> a : ∀ i < 1, ∀ i_1 < 4000, run 4300 (sh (sh (seed d) Y X) 4000 0) (idx 4300 i (i_1 + 1)) = run (4000 + 2 * 150) (sh (seed d) Y X) (idx 4300 (4000 + i) (i_1 + 1))
  --> b : ∀ i < 4000, ∀ i_1 < 2, run 300 (sh (seed d) Y X) (idx 300 (i + 1) i_1) = run (4000 + 2 * 150) (sh (seed d) Y X) (idx 4300 (i + 1) i_1)
  --> c : ∀ i < 4000, ∀ i_1 < 2, run 300 (sh (sh (seed d) Y X) 0 4000) (idx 300 (i + 1) i_1) = run (4000 + 2 * 150) (sh (seed d) Y X) (idx 4300 (i + 1) (4000 + i_1))
  --> e : ∀ y < 4000, ∀ x < 4000, ok (run (4000 + 2 * 150) (sh (seed d) Y X) (idx 4300 (y + 1) (x + y % 2 * 2))) (run (4000 + 2 * 150) (sh (seed d) Y X) (idx 4300 y (x + 1))) (run (4000 + 2 * 150) (sh (seed d) Y X) (idx 4300 (y + 1) (x + 1))) = 1
  rw [Sim.K, if_pos ⟨a 0 one_pos, b, c, fun y hy x hx => of_ok (e y hy x hx)⟩]
  --> ⊢ … ≤ ∏ y ∈ range (sim H).B, ∏ x ∈ range (sim H).B, (sim H).wt ((sim H).blk … (y + 1) (x + 1))
  simp only [Nat.cast_sum, sum_div, Real.exp_sum, cell, s]
  --> ⊢ ∏ x ∈ range 4000, ∏ x_1 ∈ range 4000, Real.exp (↑(gain (run (4000 + 2 * 150) (sh (seed d) Y X) (idx 4300 (x + 1) (x_1 + 1)))) / 68719476736) ≤ …
  exact le_rfl

theorem block_nonneg (d Y X) : 0 ≤ block d Y X := by
  unfold block
  extract_lets
  --> cell✝ : ℕ → ℕ → ℕ;  seam✝ : ℕ → ℕ → ℕ → ℕ → ℕ → ℕ → ℕ → ℕ
  --> ⊢ 0 ≤ if seam✝ 4000 0 4300 0 1 1 4000 = 0 ∧ seam✝ 0 0 300 1 0 4000 2 = 0 ∧ seam✝ 0 4000 300 1 0 4000 2 = 0 ∧ ∀ y < 4000, ∀ x < 4000, ok (cell✝ (y + 1) (x + y % 2 * 2)) (cell✝ y (x + 1)) (cell✝ (y + 1) (x + 1)) = 1 then Real.exp (↑(∑ y ∈ range 4000, ∑ x ∈ range 4000, gain (cell✝ (y + 1) (x + 1))) / 68719476736) else 0
  split
  --> h✝ : seam✝ 4000 0 4300 0 1 1 4000 = 0 ∧ seam✝ 0 0 300 1 0 4000 2 = 0 ∧ seam✝ 0 4000 300 1 0 4000 2 = 0 ∧ ∀ y < 4000, ∀ x < 4000, ok (cell✝ (y + 1) (x + y % 2 * 2)) (cell✝ y (x + 1)) (cell✝ (y + 1) (x + 1)) = 1
  --> ⊢ 0 ≤ Real.exp (↑(∑ y ∈ range 4000, ∑ x ∈ range 4000, gain (cell✝ (y + 1) (x + 1))) / 68719476736)
  exacts [Real.exp_nonneg _, le_rfl]

theorem lower (H : Facts) {b c N : ℝ} (h : 1 / 10 ^ 9 < law.real {d | b ≤ (Real.log (∏ n ∈ range ((pK + 1) * (pK + 1)),
    block d (n / (pK + 1) * pB) (n % (pK + 1) * pB)) - c) / N ∧ True})
    (num : 0 < b ∧ 0 < c ∧ 0 < N ∧ b * (pB : ℕ) ^ 2 * (pK : ℕ) ^ 2 + 20.8 ≤ (b * N + c) * ((pK : ℕ) / ((pK : ℕ) + 1)) ^ 2) : Lower b := by
  obtain ⟨b0, c0, N0, le⟩ := num
  --> b0 : 0 < b;  c0 : 0 < c;  N0 : 0 < N
  --> le : b * ↑4000 ^ 2 * ↑9 ^ 2 + 20.8 ≤ (b * N + c) * (↑9 / (↑9 + 1)) ^ 2
  have bl := block_le H
  --> bl : ∀ (d : Draw) (Y X : ℕ), block d Y X ≤ (sim H).K (sh (field 262142 ((9 + 1) * 4000) d) Y X)
  have nn := block_nonneg
  --> nn : ∀ (d : Draw) (Y X : ℕ), 0 ≤ block d Y X
  generalize block = f at h bl nn
  --> f : Draw → ℕ → ℕ → ℝ
  --> h : 1 / 10 ^ 9 < law.real {d | b ≤ (Real.log (∏ n ∈ range ((9 + 1) * (9 + 1)), f d (n / (9 + 1) * 4000) (n % (9 + 1) * 4000)) - c) / N ∧ True}
  --> bl : ∀ (d : Draw) (Y X : ℕ), f d Y X ≤ (sim H).K (sh (field 262142 ((9 + 1) * 4000) d) Y X)
  --> nn : ∀ (d : Draw) (Y X : ℕ), 0 ≤ f d Y X
  refine (sim H).lower pK b0.le le (h.trans_le (MeasureTheory.measureReal_mono fun d e => ?_))
  --> d : Draw
  --> e : d ∈ {d | b ≤ (Real.log (∏ n ∈ range ((9 + 1) * (9 + 1)), f d (n / (9 + 1) * 4000) (n % (9 + 1) * 4000)) - c) / N ∧ True}
  --> ⊢ d ∈ {d | Real.exp (b * N + c) ≤ (sim H).Ks (9 + 1) (9 + 1) (field 262142 ((9 + 1) * (sim H).B) d)}
  have e := le_sub_iff_add_le.1 ((le_div_iff₀ N0).1 e.1)
  --> e : b * N + c ≤ Real.log (∏ n ∈ range ((9 + 1) * (9 + 1)), f d (n / (9 + 1) * 4000) (n % (9 + 1) * 4000))
  have := (Real.log_pos_iff (prod_nonneg fun _ _ => nn ..)).1 (lt_of_lt_of_le (by positivity) e)
  --> this : 1 < ∏ i ∈ range ((9 + 1) * (9 + 1)), f d (i / (9 + 1) * 4000) (i % (9 + 1) * 4000)
  refine ((Real.le_log_iff_exp_le (one_pos.trans this)).1 e).trans ?_
  --> ⊢ ∏ i ∈ range ((9 + 1) * (9 + 1)), f d (i / (9 + 1) * 4000) (i % (9 + 1) * 4000) ≤ …
  rw [prod_range_mul]
  --> ⊢ ∏ j ∈ range (9 + 1), ∏ y ∈ range (9 + 1), f d ((j * (9 + 1) + y) / (9 + 1) * 4000) ((j * (9 + 1) + y) % (9 + 1) * 4000) ≤ …
  refine prod_le_prod (fun _ _ => prod_nonneg fun _ _ => nn ..) fun j _ => prod_le_prod (fun _ _ => nn ..) fun i hi => ?_
  --> j : ℕ;  x✝ : j ∈ range (9 + 1);  i : ℕ;  hi : i ∈ range (9 + 1)
  --> ⊢ f d ((j * (9 + 1) + i) / (9 + 1) * 4000) ((j * (9 + 1) + i) % (9 + 1) * 4000) ≤ (sim H).K (sh … (j * (sim H).B) (i * (sim H).B))
  simp only [div_mod (mem_range.1 hi)]
  --> ⊢ f d (j * 4000) (i * 4000) ≤ …
  exact bl ..

end
end Low

theorem main : Facts → Lower (1.747595098) := fun h => Low.lower h h.2.1 (by norm_num)

end
```

## Numerical facts for the upper bound

The proof assumes some finite numerical facts, as the proposition `Facts`, with their definitions in the namespace `Numerics`. They were checked in ball arithmetic by a generated program, which isn't shown.

## Proof for the upper bound

What is the same as in the lower bound's proof, or nearly so, is left out.

```lean
-- Left out here: 162 repetitive declarations (join, join_iff, join_of_rel, …, upper_reg).
section
namespace Ins
open AO Finset Problem

/-- The site that is eliminated, and its four neighbours. -/
def port (i : ℕ) : ℕ → Site
  | 0 => (i, -i) | 1 => (i + 1, -i - 1) | 2 => (i + 1, -i) | 3 => (i, 1 - i) | _ => (i + 1, 1 - i)
def gl (W : ℕ) (p : Site) : Site := (W - 1 + p.2, p.1 - W)
def lg (W : ℕ) (p : Site) : Site := (p.2 + W, p.1 + 1 - W)

macro "geo" : tactic => `(tactic|
  (simp only [mem_reg, King, port, gl, lg, mem_insert, Prod.ext_iff, ne_eq, true_and, List.length_cons,
    and_true, not_true_eq_false, false_or, or_false] <;> omega))

@[simp] theorem lg_gl (W : ℕ) (p : Site) : lg W (gl W p) = p := by geo
@[simp] theorem gl_lg (W : ℕ) (p : Site) : gl W (lg W p) = p := by geo

variable {W k i m c τ σ a b A C : ℕ} {r : Setoid Site} {l w : List ℕ} {f g : Site → Fin 2}

def tgt (m : ℕ) : ℕ := if m < 5 then m else m - 2
@[reducible] def mv (r : Setoid Site) (i m : ℕ) : Setoid Site :=
  join (join r (port i 0) (port i (m / 5))) (port i 0) (port i (tgt m))
def Pre (R : ℕ → ℕ → Prop) (m : ℕ) : Prop := R 0 1 ∨ R 0 2 ∨ R 0 3 ∨ R 0 4 ∨ (m = 1 ∨ 4 < m) ∧ (R 1 3 ∨ R 1 4)
def Post (R : ℕ → ℕ → Prop) : Prop := R 1 2 ∨ R 2 3 ∨ R 3 4 ∨ R 2 4

theorem adj_port (h : i < W) (r : Setoid Site) (e : Post fun x y => a = x ∧ b = y) :
    Adj (kingE (reg W (k + 1) (i + 1))) r (port i a) (port i b) := by
  rcases e with ⟨rfl, rfl⟩ | ⟨rfl, rfl⟩ | ⟨rfl, rfl⟩ | ⟨rfl, rfl⟩ <;> apply adj_kingE <;> geo

open Classical in
theorem elim (h : i < W) (r : Setoid Site) : phi (kingE (reg W (k + 1) i)) r = ∑ m ∈ range 7,
    if Pre (fun a b => r (port i a) (port i b)) m then 0 else phi (kingE (reg W (k + 1) (i + 1))) (mv r i m) := by
  rw [show reg W (k + 1) i = insert (port i 0) (reg W (k + 1) (i + 1)) by ext p; /-> p : Site  ⊢ p ∈ reg W (k + 1) i ↔ p ∈ insert (port i 0) (reg W (k + 1) (i + 1)) -/ geo,
    phi_kingE_insert, show (reg W (k + 1) (i + 1)).filter (King (port i 0)) =
      insert (port i 1) (insert (port i 2) (insert (port i 3) (insert (port i 4) ∅))) by
        ext p; simp only [mem_filter, mem_insert, notMem_empty]; /-> p : Site  ⊢ p ∈ reg W (k + 1) (i + 1) ∧ King (port i 0) p ↔ p = port i 1 ∨ p = port i 2 ∨ p = port i 3 ∨ p = port i 4 ∨ False -/ geo]
  --> ⊢ phi (kingE (reg W (k + 1) (i + 1)) ∪ fan (port i 0) (insert (port i 1) (insert (port i 2) (insert (port i 3) (insert (port i 4) ∅))))) r = …
  simp only [fan_insert, union_insert, fan_empty, union_empty]
  --> ⊢ phi (insert (port i 0, port i 1) (insert (port i 0, port i 2) (insert (port i 0, port i 3) (insert (port i 0, port i 4) (kingE (reg W (k + 1) (i + 1))))))) r = …
  by_cases e : r (port i 0) (port i 1) ∨ r (port i 0) (port i 2) ∨ r (port i 0) (port i 3) ∨ r (port i 0) (port i 4)
  --> e : r (port i 0) (port i 1) ∨ r (port i 0) (port i 2) ∨ r (port i 0) (port i 3) ∨ r (port i 0) (port i 4)
  · rcases e with e | e | e | e <;> rw [phi_eq_zero_of_adj (adj_of_mem (by simp)) e] <;> simp [Pre, e]
  --> e : ¬(r (port i 0) (port i 1) ∨ r (port i 0) (port i 2) ∨ r (port i 0) (port i 3) ∨ r (port i 0) (port i 4))
  simp only [not_or] at e
  --> e : ¬r (port i 0) (port i 1) ∧ ¬r (port i 0) (port i 2) ∧ ¬r (port i 0) (port i 3) ∧ ¬r (port i 0) (port i 4)
  have A {a b} := adj_port (k := k) (a := a) (b := b) h r
  --> A : ∀ {a b : ℕ}, (Post fun x y => a = x ∧ b = y) → Adj (kingE (reg W (k + 1) (i + 1))) r (port i a) (port i b)
  by_cases s : r (port i 1) (port i 3) ∨ r (port i 1) (port i 4)
  --> s : r (port i 1) (port i 3) ∨ r (port i 1) (port i 4)
  · rw [phi_elim4_of_rel e.2.1 e.2.2.1 e.2.2.2 (A _) (A _) (A _) s] <;>
      simp [Post, Pre, e, s, sum_range_succ, mv, tgt, join_eq_self (r.refl' _)]
  --> s : ¬(r (port i 1) (port i 3) ∨ r (port i 1) (port i 4))
  · rw [phi_elim4 e.1 e.2.1 e.2.2.1 e.2.2.2 (A _) (A _) (A _) (A _) (not_or.1 s).1 (not_or.1 s).2] <;>
      simp [Post, Pre, e, s, sum_range_succ, mv, tgt, join_eq_self (r.refl' _)]

theorem turn_reg : reg W (k + 1) W = insert (port W 0) ((reg W k 0).image (lg W)) := by
  ext p
  --> p : Site  ⊢ p ∈ reg W (k + 1) W ↔ p ∈ insert (port W 0) (image (lg W) (reg W k 0))
  rw [mem_insert, show p ∈ (reg W k 0).image (lg W) ↔ gl W p ∈ reg W k 0 from
    mem_image.trans ⟨by rintro ⟨q, h, rfl⟩; simpa, fun h => ⟨_, h, by simp⟩⟩]
  --> ⊢ p ∈ reg W (k + 1) W ↔ p = port W 0 ∨ gl W p ∈ reg W k 0
  geo

theorem phi_turn (S : Finset Site) : phi (kingE (S.image (lg W))) r = phi (kingE S) (r.comap (lg W)) :=
  phi_kingE_image (fun p q => by geo) _ _

def bt (c k : ℕ) : ℕ := c / 2 ^ k % 2
def Col (f : Site → Fin 2) (i c : ℕ) : Prop := ∀ k < 5, bt c k = f (port i k)

theorem exists_col (f : Site → Fin 2) (i : ℕ) : ∃ c < 32, Col f i c := by
  have : ∀ g : Fin 5 → Fin 2, ∃ c < 32, ∀ k : Fin 5, bt c k = g k := by decide +kernel
  obtain ⟨c, h, e⟩ := this fun k => f (port i k)
  --> c : ℕ;  h : c < 32;  e : ∀ (k : Fin 5), bt c ↑k = ↑(f (port i ↑k))
  exact ⟨c, h, fun k hk => e ⟨k, hk⟩⟩

theorem mv_le (hm : m < 7) (hc : Col f i c) :
    mv r i m ≤ .ker f ↔ r ≤ .ker f ∧ bt c 0 = bt c (m / 5) ∧ bt c 0 = bt c (tgt m) := by
  rw [join_le_iff, join_le_iff, hc 0 (by omega), hc _ (by omega), hc _ (by unfold tgt; /-> ⊢ (if m < 5 then m else m - 2) < 5 -/ split <;> omega),
    Fin.val_inj, Fin.val_inj, and_assoc]
  --> ⊢ r ≤ Setoid.ker f ∧ (Setoid.ker f) (port i 0) (port i (m / 5)) ∧ (Setoid.ker f) (port i 0) (port i (tgt m)) ↔ r ≤ Setoid.ker f ∧ f (port i 0) = f (port i (m / 5)) ∧ f (port i 0) = f (port i (tgt m))
  rfl

theorem rel_of_ker {x y : Site} (h : ∀ f : Site → Fin 2, r ≤ .ker f → f x = f y) : r x y := by
  classical
  by_contra n
  --> n : ¬r x y  ⊢ False
  simpa [n, r.refl'] using h (fun z => if r x z then 1 else 0) fun a b e =>
    if_congr ⟨fun k => r.trans' k e, fun k => r.trans' k (r.symm' e)⟩ rfl rfl

structure Mach where
  D : ℕ
  hL : ℕ → ℕ → ℕ → ℕ → ℕ → ℕ
  hT : ℕ → ℕ → ℕ → ℕ → ℕ → ℕ

namespace Mach
variable (M : Mach)

def SatL (f : Site → Fin 2) : List ℕ → ℕ → Prop
  | [], _ => True
  | σ :: l, B => ∃ A < M.D, M.hL σ A (f (port l.length 3)) (f (port l.length 4)) B ≠ 0 ∧ SatL f l A
def Sat (W : ℕ) (f : Site → Fin 2) (l : List ℕ) (τ : ℕ) (w : List ℕ) : Prop :=
  ∃ A < M.D, ∃ B < M.D, M.SatL f l A ∧ M.SatL (f ∘ gl W) w B ∧
    M.hT τ A (f (port l.length 3)) (f (port l.length 0)) B ≠ 0
def J (m τ σ A c C : ℕ) : ℕ := if bt c 0 = bt c (m / 5) ∧ bt c 0 = bt c (tgt m) then
  ∑ B ∈ range M.D, M.hT τ A (bt c 3) (bt c 0) B * M.hL σ C (bt c 1) (bt c 2) B else 0
def J' (σ τ A c C : ℕ) : ℕ := ∑ B ∈ range M.D, M.hL σ A (bt c 3) (bt c 4) B * M.hT τ B (bt c 2) (bt c 1) C
def Same (m τ σ a b : ℕ) : Prop :=
  ∑ c ∈ range 32, (if bt c a = bt c b then 0 else ∑ A ∈ range M.D, ∑ C ∈ range M.D, M.J m τ σ A c C) = 0
def Full (h : ℕ → ℕ → ℕ → ℕ → ℕ) : Prop := ∀ A < M.D, ∀ x < 2, ∀ y < 2, ∀ B < M.D, h A x y B ≠ 0
def Around (W : ℕ) (f : Site → Fin 2) (l w : List ℕ) (h : ℕ → ℕ → ℕ) : Prop :=
  ∃ A < M.D, ∃ C < M.D, M.SatL f l A ∧ M.SatL (f ∘ gl W) w C ∧ h A C ≠ 0

variable {M}

theorem J_ne : M.J m τ σ A c C ≠ 0 ↔ (bt c 0 = bt c (m / 5) ∧ bt c 0 = bt c (tgt m)) ∧ M.J 0 τ σ A c C ≠ 0 := by
  rw [J, ite_ne_right_iff, J, if_pos ⟨rfl, rfl⟩]

theorem same_iff : M.Same m τ σ a b ↔
    ∀ c < 32, ∀ A < M.D, ∀ C < M.D, M.J m τ σ A c C ≠ 0 → bt c a = bt c b := by
  simp only [Same, sum_eq_zero_iff, mem_range, ite_eq_left_iff]
  --> ⊢ (∀ i < 32, ¬bt i a = bt i b → ∀ i_1 < M.D, ∀ i_2 < M.D, M.J m τ σ i_1 i i_2 = 0) ↔ …
  grind

theorem sat_pop (hW : W = l.length + w.length + 1) (hc : Col f l.length c) :
    M.Sat W f l τ (σ :: w) ↔ M.Around W f l w (M.J 0 τ σ · c) := by
  have e1 : gl W (port w.length 3) = port l.length 1 := by geo
  have e2 : gl W (port w.length 4) = port l.length 2 := by geo
  unfold Col at hc
  --> hc : ∀ k < 5, bt c k = ↑(f (port l.length k))
  simp [Sat, Around, SatL, J, tgt, hc, e1, e2]
  --> ⊢ (∃ A < M.D, ∃ B < M.D, M.SatL f l A ∧ (∃ A < M.D, ¬M.hL σ A (↑(f (port l.length 1))) (↑(f (port l.length 2))) B = 0 ∧ M.SatL (f ∘ gl W) w A) ∧ ¬M.hT τ A (↑(f (port l.length 3))) (↑(f (port l.length 0))) B = 0) ↔ ∃ A < M.D, ∃ C < M.D, M.SatL f l A ∧ M.SatL (f ∘ gl W) w C ∧ ∃ x < M.D, ¬M.hT τ A (↑(f (port l.length 3))) (↑(f (port l.length 0))) x = 0 ∧ ¬M.hL σ C (↑(f (port l.length 1))) (↑(f (port l.length 2))) x = 0
  exact ⟨fun ⟨A, a, B, b, x, ⟨C, c, y, z⟩, t⟩ => ⟨A, a, C, c, x, z, B, b, t, y⟩,
    fun ⟨A, a, C, c, x, z, B, b, t, y⟩ => ⟨A, a, B, b, x, ⟨C, c, y, z⟩, t⟩⟩

theorem sat_push (hc : Col f l.length c) : M.Sat W f (σ :: l) τ w ↔ M.Around W f l w (M.J' σ τ · c) := by
  have e1 : port (l.length + 1) 0 = port l.length 1 := by geo
  have e2 : port (l.length + 1) 3 = port l.length 2 := by geo
  unfold Col at hc
  --> hc : ∀ k < 5, bt c k = ↑(f (port l.length k))
  simp [Sat, Around, SatL, J', hc, e1, e2]
  exact ⟨fun ⟨B, b, C, c, ⟨A, a, y, x⟩, z, t⟩ => ⟨A, a, C, c, x, z, B, b, y, t⟩,
    fun ⟨A, a, C, c, x, z, B, b, y, t⟩ => ⟨B, b, C, c, ⟨A, a, y, x⟩, z, t⟩⟩

theorem SatL.congr (h : M.SatL f l A) (e : ∀ p : Site, p.1 - p.2 + 2 ≤ 2 * l.length → g p = f p) :
    M.SatL g l A := by
  induction l generalizing A with
  --> h : M.SatL f [] A;  e : ∀ (p : Site), p.1 - p.2 + 2 ≤ 2 * ↑[].length → g p = f p  ⊢ M.SatL g [] A
  | nil => trivial
  | cons σ l ih =>
    --> σ : ℕ
    --> ih : ∀ {A : ℕ}, M.SatL f l A → (∀ (p : Site), p.1 - p.2 + 2 ≤ 2 * ↑l.length → g p = f p) → M.SatL g l A
    --> h : M.SatL f (σ :: l) A;  e : ∀ (p : Site), p.1 - p.2 + 2 ≤ 2 * ↑(σ :: l).length → g p = f p
    --> ⊢ M.SatL g (σ :: l) A
    obtain ⟨B, hB, h, s⟩ := h
    --> B : ℕ;  hB : B < M.D;  h : M.hL σ B (↑(f (port l.length 3))) (↑(f (port l.length 4))) A ≠ 0
    --> s : M.SatL f l B
    exact ⟨B, hB, by rwa [e _ (by geo), e _ (by geo)], ih s fun p h => e p (by geo)⟩

/-! ### Upper bound: the configuration has fewer equalities than `r`. -/

def InvU (M : Mach) (W : ℕ) (r : Setoid Site) (l : List ℕ) (τ : ℕ) (w : List ℕ) : Prop :=
  ∀ f, r ≤ .ker f → M.Sat W f l τ w

def LocU (M : Mach) (u τ σ n : ℕ) (nl nt : ℕ → ℕ) (wt : ℕ → ℕ → ℕ) : Prop := ∀ m < 7,
  (u ≤ ∑ j ∈ range n, wt j m ∨ Pre (M.Same 0 τ σ) m ∨ Post (M.Same m τ σ)) ∧ ∀ j < n, wt j m = 0 ∨
    ∀ A < M.D, ∀ c < 32, ∀ C < M.D, M.J m τ σ A c C = 0 ∨ M.J' (nl j) (nt j) A c C ≠ 0

theorem InvU.step {u n nl nt wt} {Φ : ℕ → ℝ} (h : M.InvU W r l τ (σ :: w)) (hW : W = l.length + w.length + 1)
    (loc : M.LocU u τ σ n nl nt wt) (h0 : ∀ j, 0 ≤ Φ j)
    (ih : ∀ j < n, ∀ r, M.InvU W r (nl j :: l) (nt j) w → phi (kingE (reg W (k + 1) (l.length + 1))) r ≤ Φ j) :
    u * phi (kingE (reg W (k + 1) l.length)) r ≤ ∑ j ∈ range n, (∑ m ∈ range 7, wt j m : ℕ) * Φ j := by
  have key {m f c} (hm : m < 7) (hc : Col f l.length c) (e : mv r l.length m ≤ .ker f) :
      M.Around W f l w (M.J m τ σ · c) := by
    rw [mv_le hm hc] at e
    --> e : r ≤ Setoid.ker f ∧ bt c 0 = bt c (m / 5) ∧ bt c 0 = bt c (tgt m)
    obtain ⟨A, hA, C, hC, x, y, z⟩ := (sat_pop hW hc).1 (h f e.1)
    --> A : ℕ;  hA : A < M.D;  C : ℕ;  hC : C < M.D;  x : M.SatL f l A;  y : M.SatL (f ∘ gl W) w C
    --> z : (fun x => M.J 0 τ σ x c) A C ≠ 0
    exact ⟨A, hA, C, hC, x, y, J_ne.2 ⟨e.2, z⟩⟩
  have same {m a b} (s : M.Same m τ σ a b) (hm : m < 7 ∧ a < 5 ∧ b < 5) :
      mv r l.length m (port l.length a) (port l.length b) := rel_of_ker fun f e => by
    --> m a b : ℕ;  s : M.Same m τ σ a b;  hm : m < 7 ∧ a < 5 ∧ b < 5;  f : Site → Fin 2
    --> e : mv r l.length m ≤ Setoid.ker f  ⊢ f (port l.length a) = f (port l.length b)
    obtain ⟨c, lt, hc⟩ := exists_col f l.length
    --> c : ℕ;  lt : c < 32;  hc : Col f l.length c
    obtain ⟨A, hA, C, hC, -, -, z⟩ := key hm.1 hc e
    --> A : ℕ;  hA : A < M.D;  C : ℕ;  hC : C < M.D;  z : (fun x => M.J m τ σ x c) A C ≠ 0
    rw [Fin.ext_iff, ← hc a hm.2.1, ← hc b hm.2.2, same_iff.1 s c lt A hA C hC z]
  rw [elim (by omega)]
  --> ⊢ ↑u * ↑(∑ m ∈ range 7, if Pre (fun a b => r (port l.length a) (port l.length b)) m then 0 else phi (kingE (reg W (k + 1) (l.length + 1))) (mv r l.length m)) ≤ …
  simp only [Nat.cast_sum, sum_mul]
  --> ⊢ ↑u * ∑ x ∈ range 7, ↑(if Pre … x then 0 else phi … (mv r l.length x)) ≤ ∑ x ∈ range n, ∑ i ∈ range 7, ↑(wt x i) * Φ x
  rw [sum_comm, mul_sum]
  --> ⊢ ∑ i ∈ range 7, ↑u * ↑(if Pre … i then 0 else phi … (mv r l.length i)) ≤ ∑ y ∈ range 7, ∑ x ∈ range n, ↑(wt x y) * Φ x
  refine sum_le_sum fun m hm => ?_
  --> m : ℕ;  hm : m ∈ range 7
  --> ⊢ ↑u * ↑(if Pre … m then 0 else phi … (mv r l.length m)) ≤ ∑ x ∈ range n, ↑(wt x m) * Φ x
  rw [mem_range] at hm
  --> hm : m < 7
  have nn : 0 ≤ ∑ j ∈ range n, wt j m * Φ j := sum_nonneg fun j _ => mul_nonneg (by simp) (h0 j)
  split_ifs with pre
  --> pre : Pre (fun a b => r (port l.length a) (port l.length b)) m
  --> ⊢ ↑u * ↑0 ≤ ∑ x ∈ range n, ↑(wt x m) * Φ x
  · simpa
  --> pre : ¬Pre (fun a b => r (port l.length a) (port l.length b)) m
  --> ⊢ ↑u * ↑(phi (kingE (reg W (k + 1) (l.length + 1))) (mv r l.length m)) ≤ ∑ x ∈ range n, ↑(wt x m) * Φ x
  obtain ⟨e | e | e, fw⟩ := loc m hm
  --> fw : ∀ j < n, wt j m = 0 ∨ ∀ A < M.D, ∀ c < 32, ∀ C < M.D, M.J m τ σ A c C = 0 ∨ M.J' (nl j) (nt j) A c C ≠ 0
  --> e : u ≤ ∑ j ∈ range n, wt j m
  · grw [e, Nat.cast_sum, sum_mul]
    --> ⊢ ∑ i ∈ range n, ↑(wt i m) * … ≤ ∑ x ∈ range n, ↑(wt x m) * Φ x
    refine sum_le_sum fun j hj => ?_
    --> j : ℕ;  hj : j ∈ range n
    --> ⊢ ↑(wt j m) * ↑(phi (kingE (reg W (k + 1) (l.length + 1))) (mv r l.length m)) ≤ ↑(wt j m) * Φ j
    rw [mem_range] at hj
    --> hj : j < n
    rcases fw j hj with z | fw
    --> z : wt j m = 0
    · simp [z]
    --> fw : ∀ A < M.D, ∀ c < 32, ∀ C < M.D, M.J m τ σ A c C = 0 ∨ M.J' (nl j) (nt j) A c C ≠ 0
    refine mul_le_mul_of_nonneg_left (ih j hj _ fun f e => ?_) (by simp)
    --> f : Site → Fin 2;  e : mv r l.length m ≤ Setoid.ker f  ⊢ M.Sat W f (nl j :: l) (nt j) w
    obtain ⟨c, lt, hc⟩ := exists_col f l.length
    --> c : ℕ;  lt : c < 32;  hc : Col f l.length c
    obtain ⟨A, hA, C, hC, x, y, z⟩ := key hm hc e
    --> A : ℕ;  hA : A < M.D;  C : ℕ;  hC : C < M.D;  x : M.SatL f l A;  y : M.SatL (f ∘ gl W) w C
    --> z : (fun x => M.J m τ σ x c) A C ≠ 0
    exact (sat_push hc).2 ⟨A, hA, C, hC, x, y, (fw A hA c lt C hC).resolve_left z⟩
  --> fw : ∀ j < n, wt j m = 0 ∨ ∀ A < M.D, ∀ c < 32, ∀ C < M.D, M.J m τ σ A c C = 0 ∨ M.J' (nl j) (nt j) A c C ≠ 0
  --> e : Pre (M.Same 0 τ σ) m
  · have s a b := @same 0 a b
    --> s : ∀ (a b : ℕ), M.Same 0 τ σ a b → 0 < 7 ∧ a < 5 ∧ b < 5 → (mv r l.length 0) (port l.length a) (port l.length b)
    rw [show mv r l.length 0 = r by simp [mv, tgt, join_eq_self (r.refl' _)]] at s
    --> s : ∀ (a b : ℕ), M.Same 0 τ σ a b → 0 < 7 ∧ a < 5 ∧ b < 5 → r (port l.length a) (port l.length b)
    rcases e with e | e | e | e | ⟨q, e | e⟩ <;> have := s _ _ e (by omega) <;> simp [Pre, this] at pre <;> omega
  --> fw : ∀ j < n, wt j m = 0 ∨ ∀ A < M.D, ∀ c < 32, ∀ C < M.D, M.J m τ σ A c C = 0 ∨ M.J' (nl j) (nt j) A c C ≠ 0
  --> e : Post (M.Same m τ σ)
  · rcases e with e | e | e | e <;>
      rw [phi_eq_zero_of_adj (adj_port (by omega) _ (by simp [Post])) (same e (by omega))] <;> simpa

theorem InvU.turn (h : M.InvU W r l τ []) (t : M.Full (M.hT σ)) : M.InvU W (r.comap (lg W)) [] σ l := by
  intro f e
  --> f : Site → Fin 2;  e : Setoid.comap (lg W) r ≤ Setoid.ker f  ⊢ M.Sat W f [] σ l
  obtain ⟨A, hA, -, -, s, -⟩ := h (f ∘ gl W) fun x y k => e (by simpa [Setoid.comap_rel])
  --> A : ℕ;  hA : A < M.D;  s : M.SatL (f ∘ gl W) l A
  exact ⟨A, hA, A, hA, trivial, s, t _ hA _ (Fin.is_lt _) _ (Fin.is_lt _) _ hA⟩

/-! ### Lower bound: the configuration has more equalities than `r`. -/

def InvL (M : Mach) (W k : ℕ) (r : Setoid Site) (l : List ℕ) (τ : ℕ) (w : List ℕ) : Prop :=
  ∀ f, M.Sat W f l τ w → ∃ g, r ≤ .ker g ∧ ∀ p ∈ reg W k l.length, g p = f p

def Onto (M : Mach) (σ : ℕ) : Prop :=
  ∀ B < M.D, ∑ A ∈ range M.D, ∑ x ∈ range 2, ∑ y ∈ range 2, M.hL σ A x y B ≠ 0

def LocL (M : Mach) (τ σ m σ' τ' : ℕ) : Prop := ¬Pre (M.Same 0 τ σ) m ∧
  ∀ A < M.D, ∀ c < 32, ∀ C < M.D, M.J' σ' τ' A c C = 0 ∨ ∑ x ∈ range 2, M.J m τ σ A (c / 2 * 2 + x) C ≠ 0

theorem ex_sum {n : ℕ} {h : ℕ → ℕ} (e : ∑ i ∈ range n, h i ≠ 0) : ∃ i : Fin n, h i ≠ 0 := by
  simpa [Fin.exists_iff] using e

theorem satL_free (h : ∀ σ ∈ l, M.Onto σ) (hA : A < M.D) : ∃ f, M.SatL f l A := by
  induction l generalizing A with
  --> h : ∀ σ ∈ [], M.Onto σ  ⊢ ∃ f, M.SatL f [] A
  | nil => exact ⟨0, trivial⟩
  | cons σ l ih =>
    --> σ : ℕ;  ih : ∀ {A : ℕ}, (∀ σ ∈ l, M.Onto σ) → A < M.D → ∃ f, M.SatL f l A
    --> h : ∀ σ_1 ∈ σ :: l, M.Onto σ_1  ⊢ ∃ f, M.SatL f (σ :: l) A
    rw [List.forall_mem_cons] at h
    --> h : M.Onto σ ∧ ∀ x ∈ l, M.Onto x
    obtain ⟨B, e⟩ := ex_sum (h.1 A hA)
    --> B : Fin M.D;  e : ∑ x ∈ range 2, ∑ y ∈ range 2, M.hL σ (↑B) x y A ≠ 0
    obtain ⟨x, e⟩ := ex_sum e
    --> x : Fin 2;  e : ∑ y ∈ range 2, M.hL σ (↑B) (↑x) y A ≠ 0
    obtain ⟨y, e⟩ := ex_sum e
    --> y : Fin 2;  e : M.hL σ (↑B) (↑x) (↑y) A ≠ 0
    obtain ⟨f, s⟩ := ih h.2 B.2
    --> f : Site → Fin 2;  s : M.SatL f l ↑B
    refine ⟨fun p => if p = port l.length 3 then x else if p = port l.length 4 then y else f p, B, B.2, ?_,
      s.congr fun p hp => by rw [if_neg (by geo), if_neg (by geo)]⟩
    --> ⊢ M.hL σ (↑B) (↑((fun p => if p = port l.length 3 then x else if p = port l.length 4 then y else f p) (port l.length 3))) (↑((fun p => if p = port l.length 3 then x else if p = port l.length 4 then y else f p) (port l.length 4))) A ≠ 0
    simpa [port]

theorem InvL.ne {x y : Site} (h : M.InvL W k r l τ w) (s : M.Sat W f l τ w) (hx : x ∈ reg W k l.length)
    (hy : y ∈ reg W k l.length) (e : r x y) : f x = f y := by
  obtain ⟨g, a, b⟩ := h f s
  --> g : Site → Fin 2;  a : r ≤ Setoid.ker g;  b : ∀ p ∈ reg W k l.length, g p = f p
  rw [← b x hx, ← b y hy]
  --> ⊢ g x = g y
  exact a e

theorem InvL.step {σ' τ'} (h : M.InvL W (k + 1) r l τ (σ :: w)) (hW : W = l.length + w.length + 1)
    (hl : ∀ σ ∈ l, M.Onto σ) (hw : ∀ σ ∈ w, M.Onto σ) (hm : m < 7) (loc : M.LocL τ σ m σ' τ') :
    ¬Pre (fun a b => r (port l.length a) (port l.length b)) m ∧
      M.InvL W (k + 1) (mv r l.length m) (σ' :: l) τ' w := by
  have mem a (ha : a < 5) : port l.length a ∈ reg W (k + 1) l.length := by interval_cases a <;> geo
  refine ⟨fun e => ?_, fun f s => ?_⟩
  --> e : Pre (fun a b => r (port l.length a) (port l.length b)) m  ⊢ False
  · suffices s : ∀ a b, r (port l.length a) (port l.length b) → a < 5 ∧ b < 5 → M.Same 0 τ σ a b by
      --> s : ∀ (a b : ℕ), r (port l.length a) (port l.length b) → a < 5 ∧ b < 5 → M.Same 0 τ σ a b
      have pre := loc.1
      --> pre : ¬Pre (M.Same 0 τ σ) m
      rcases e with e | e | e | e | ⟨q, e | e⟩ <;> have := s _ _ e (by omega) <;> simp [Pre, this] at pre <;> omega
    refine fun a b e ⟨ha, hb⟩ => same_iff.2 fun c _ A hA C hC z => ?_
    --> a b : ℕ;  e : r (port l.length a) (port l.length b);  x✝¹ : a < 5 ∧ b < 5;  ha : a < 5;  hb : b < 5
    --> c : ℕ;  x✝ : c < 32;  A : ℕ;  hA : A < M.D;  C : ℕ;  hC : C < M.D;  z : M.J 0 τ σ A c C ≠ 0
    --> ⊢ bt c a = bt c b
    obtain ⟨f1, s1⟩ := satL_free hl hA
    --> f1 : Site → Fin 2;  s1 : M.SatL f1 l A
    obtain ⟨f2, s2⟩ := satL_free hw hC
    --> f2 : Site → Fin 2;  s2 : M.SatL f2 w C
    let f (p : Site) : Fin 2 := if p.1 - p.2 + 2 ≤ 2 * l.length then f1 p else
      if 2 * l.length + 2 < p.1 - p.2 then f2 (lg W p) else
      ⟨bt c (if p.1 = l.length then 3 * (p.1 + p.2).toNat else 2 ^ (p.1 + p.2).toNat), Nat.mod_lt _ two_pos⟩
    have hc : Col f l.length c := fun a ha => by
      --> e : r (port l.length a✝) (port l.length b);  x✝¹ : a✝ < 5 ∧ b < 5;  ha✝ : a✝ < 5
      --> ⊢ bt c a = ↑(f (port l.length a))
      unfold f
      --> ⊢ bt c a = ↑(if (port l.length a).1 - (port l.length a).2 + 2 ≤ 2 * ↑l.length then f1 (port l.length a) else if 2 * ↑l.length + 2 < (port l.length a).1 - (port l.length a).2 then f2 (lg W (port l.length a)) else ⟨bt c (if (port l.length a).1 = ↑l.length then 3 * ((port l.length a).1 + (port l.length a).2).toNat else 2 ^ ((port l.length a).1 + (port l.length a).2).toNat), ⋯⟩)
      interval_cases a <;> rw [if_neg (by geo), if_neg (by geo)] <;> simp [port] <;> ring_nf <;> rfl
    rw [hc a ha, hc b hb, h.ne ((sat_pop hW hc).2 ⟨A, hA, C, hC, s1.congr fun p hp => if_pos hp,
      s2.congr fun p hp => ?_, z⟩) (mem a ha) (mem b hb) e]
    --> p : Site;  hp : p.1 - p.2 + 2 ≤ 2 * ↑w.length  ⊢ (f ∘ gl W) p = f2 p
    simp only [f, Function.comp]
    --> ⊢ (if (gl W p).1 - (gl W p).2 + 2 ≤ 2 * ↑l.length then f1 (gl W p) else if 2 * ↑l.length + 2 < (gl W p).1 - (gl W p).2 then f2 (lg W (gl W p)) else ⟨bt c (if (gl W p).1 = ↑l.length then 3 * ((gl W p).1 + (gl W p).2).toNat else 2 ^ ((gl W p).1 + (gl W p).2).toNat), ⋯⟩) = f2 p
    rw [if_neg (by geo), if_pos (by geo), lg_gl]
  --> f : Site → Fin 2;  s : M.Sat W f (σ' :: l) τ' w
  --> ⊢ ∃ g, mv r l.length m ≤ Setoid.ker g ∧ ∀ p ∈ reg W (k + 1) (σ' :: l).length, g p = f p
  obtain ⟨c, lt, hc⟩ := exists_col f l.length
  --> c : ℕ;  lt : c < 32;  hc : Col f l.length c
  obtain ⟨A, hA, C, hC, s1, s2, z⟩ := (sat_push hc).1 s
  --> A : ℕ;  hA : A < M.D;  C : ℕ;  hC : C < M.D;  s1 : M.SatL f l A;  s2 : M.SatL (f ∘ gl W) w C
  --> z : (fun x => M.J' σ' τ' x c) A C ≠ 0
  obtain ⟨x, z⟩ := ex_sum ((loc.2 A hA c lt C hC).resolve_left z)
  --> x : Fin 2;  z : M.J m τ σ A (c / 2 * 2 + ↑x) C ≠ 0
  have hc : Col (Function.update f (port l.length 0) x) l.length (c / 2 * 2 + x) := fun a ha => by
    --> a : ℕ;  ha : a < 5
    --> ⊢ bt (c / 2 * 2 + ↑x) a = ↑(Function.update f (port l.length 0) x (port l.length a))
    have := x.2
    --> this : ↑x < 2
    interval_cases a
    --> ha : 0 < 5  ⊢ bt (c / 2 * 2 + ↑x) 0 = ↑(Function.update f (port l.length 0) x (port l.length 0))
    · rw [Function.update_self, bt]; /-> ⊢ (c / 2 * 2 + ↑x) / 2 ^ 0 % 2 = ↑x -/ omega
    --> ha : 1 < 5  ⊢ bt (c / 2 * 2 + ↑x) 1 = ↑(Function.update f (port l.length 0) x (port l.length 1))
    all_goals rw [Function.update_of_ne (by geo), ← hc _ ha, bt, bt]; omega
  obtain ⟨g, a, b⟩ := h _ ((sat_pop hW hc).2 ⟨A, hA, C, hC, s1.congr fun p hp => Function.update_of_ne (by geo) ..,
    s2.congr fun p hp => by rw [Function.comp_apply, Function.update_of_ne (by geo)]; rfl, (J_ne.1 z).2⟩)
  --> g : Site → Fin 2;  a : r ≤ Setoid.ker g
  --> b : ∀ p ∈ reg W (k + 1) l.length, g p = Function.update f (port l.length 0) x p
  refine ⟨g, (mv_le hm fun a ha => by rw [hc a ha, b _ (mem a ha)]).2 ⟨a, (J_ne.1 z).1⟩, fun p hp => ?_⟩
  --> p : Site;  hp : p ∈ reg W (k + 1) (σ' :: l).length
  rw [b p (by revert hp; geo), Function.update_of_ne (by revert hp; /-> ⊢ p ∈ reg W (k + 1) (σ' :: l).length → p ≠ port l.length 0 -/ geo)]

theorem InvL.turn (h : M.InvL W (k + 1) r l τ []) (hW : l.length = W) (t : M.Full (M.hT τ)) :
    M.InvL W k (r.comap (lg W)) [] σ l := by
  rintro f ⟨-, -, B, hB, -, s, -⟩
  --> f : Site → Fin 2;  B : ℕ;  hB : B < M.D;  s : M.SatL (f ∘ gl W) l B
  --> ⊢ ∃ g, Setoid.comap (lg W) r ≤ Setoid.ker g ∧ ∀ p ∈ reg W k [].length, g p = f p
  obtain ⟨g, a, b⟩ := h _ ⟨B, hB, B, hB, s, trivial, t _ hB _ (Fin.is_lt _) _ (Fin.is_lt _) _ hB⟩
  --> g : Site → Fin 2;  a : r ≤ Setoid.ker g;  b : ∀ p ∈ reg W (k + 1) l.length, g p = (f ∘ gl W) p
  exact ⟨g ∘ lg W, fun x y e => a e, fun p hp => by simpa using b (lg W p) (by revert hp; /-> p : Site  ⊢ p ∈ reg W k [].length → lg W p ∈ reg W (k + 1) l.length -/ geo)⟩

theorem InvL.turn_le (h : M.InvL W (k + 1) r l τ []) (hW : l.length = W) (t : M.Full (M.hT τ))
    (hl : ∀ σ ∈ l, M.Onto σ) (hD : 0 < M.D) :
    phi (kingE (reg W k 0)) (r.comap (lg W)) ≤ phi (kingE (reg W (k + 1) W)) r := by
  obtain ⟨f, s⟩ := satL_free hl hD
  --> f : Site → Fin 2;  s : M.SatL f l 0
  have key y (hy : y ∈ reg W (k + 1) W) (n : y ≠ port W 0) (e : r (port W 0) y) : False := by
    simpa [n] using h.ne (f := Function.update f (port W 0) (f y + 1)) ⟨0, hD, 0, hD,
      s.congr fun p hp => Function.update_of_ne (by geo) .., trivial,
      t _ hD _ (Fin.is_lt _) _ (Fin.is_lt _) _ hD⟩ (by geo) (by rwa [hW]) e
  rw [← phi_turn]
  --> ⊢ phi (kingE (image (lg W) (reg W k 0))) r ≤ phi (kingE (reg W (k + 1) W)) r
  rw [turn_reg] at key ⊢
  --> key : ∀ y ∈ insert (port W 0) (image (lg W) (reg W k 0)), y ≠ port W 0 → r (port W 0) y → False
  --> ⊢ phi (kingE (image (lg W) (reg W k 0))) r ≤ phi (kingE (insert (port W 0) (image (lg W) (reg W k 0)))) r
  refine phi_mono (kingE_mono (subset_insert ..)) fun e he q => ?_
  --> e : Site × Site
  --> he : e ∈ kingE (insert (port W 0) (image (lg W) (reg W k 0))) \ kingE (image (lg W) (reg W k 0))
  --> q : r e.1 e.2  ⊢ False
  have n := (of_mem_kingE (mem_sdiff.1 he).1).2.2.ne
  --> n : e.1 ≠ e.2
  rw [mem_sdiff, mem_kingE, mem_kingE] at he
  --> he : (e.1 ∈ insert (port W 0) (image (lg W) (reg W k 0)) ∧ e.2 ∈ insert (port W 0) (image (lg W) (reg W k 0)) ∧ e.2 - e.1 ∈ steps) ∧ ¬(e.1 ∈ image (lg W) (reg W k 0) ∧ e.2 ∈ image (lg W) (reg W k 0) ∧ e.2 - e.1 ∈ steps)
  obtain ⟨⟨a, b, c⟩, d⟩ := he
  --> d : ¬(e.1 ∈ image (lg W) (reg W k 0) ∧ e.2 ∈ image (lg W) (reg W k 0) ∧ e.2 - e.1 ∈ steps)
  --> a : e.1 ∈ insert (port W 0) (image (lg W) (reg W k 0))
  --> b : e.2 ∈ insert (port W 0) (image (lg W) (reg W k 0));  c : e.2 - e.1 ∈ steps
  exact d ⟨mem_of_mem_insert_of_ne a fun z => key _ b (z ▸ n.symm) (z ▸ q),
    mem_of_mem_insert_of_ne b fun z => key _ a (z ▸ n) (z ▸ r.symm' q), c⟩

theorem sat_triv (hD : 0 < M.D) (t : M.Full (M.hT τ)) (s : M.Full (M.hL 0)) (hw : ∀ σ ∈ w, σ = 0) (f) :
    M.Sat W f [] τ w := by
  refine ⟨0, hD, 0, hD, trivial, ?_, t _ hD _ (Fin.is_lt _) _ (Fin.is_lt _) _ hD⟩
  --> ⊢ M.SatL (f ∘ gl W) w 0
  induction w with
  --> hw : ∀ σ ∈ [], σ = 0  ⊢ M.SatL (f ∘ gl W) [] 0
  | nil => trivial
  | cons σ w ih =>
    --> σ : ℕ;  ih : (∀ σ ∈ w, σ = 0) → M.SatL (f ∘ gl W) w 0;  hw : ∀ σ_1 ∈ σ :: w, σ_1 = 0
    --> ⊢ M.SatL (f ∘ gl W) (σ :: w) 0
    obtain ⟨rfl, hv⟩ := List.forall_mem_cons.1 hw
    --> hv : ∀ x ∈ w, x = 0;  hw : ∀ σ ∈ 0 :: w, σ = 0  ⊢ M.SatL (f ∘ gl W) (0 :: w) 0
    exact ⟨0, hD, s _ hD _ (Fin.is_lt _) _ (Fin.is_lt _) _ hD, ih hv⟩

end Mach
end Ins

end

section -- Uz.Word


/-! A word lists equalities between sites of the frontier, as the set of 2-colourings that respect them. -/
namespace Uz
open Finset Problem Numerics
open Ins hiding bt base
open AO hiding Z

/-- The `n`th assertion. -/
macro:max "fact%" h:ident n:num : term => do `(And.left $(← n.getNat.foldM (fun _ _ t => `(And.right $t)) (h : Lean.Term)))

open Lean in
run_meta for n in [``pn, ``H, ``share, ``wt, ``so, ``base, ``en, ``ds, ``«rw», ``Z, ``zo, ``nS, ``kind, ``py, ``pc, ``pa, ``atom, ``tn, ``«to», ``ix, ``un] do
  setIrreducibleAttribute n

def sz : List ℕ → ℕ | [] => 0 | a :: l => sz l + st a
def cls : List ℕ → ℕ | [] => 0 | a :: l => nx (cls l) a
def Ok : List ℕ → Prop | [] => 0 < nC | a :: l => nx (cls l) a < nC ∧ a < nL ∧ Ok l
def top (f : Site → Fin 2) (n : ℕ) : ℕ := f (port n 3) + 2 * f (port n 4)
def Sat (f : Site → Fin 2) : List ℕ → ℕ → Prop
  | [], B => B < D
  | a :: l, B => B < D ∧ ∃ A, Sat f l A ∧ hL a A (st a * top f (sz l + 1)) B ≠ 0

variable {l w : List ℕ} {f : Site → Fin 2} {a y p e j n B : ℕ}

theorem Ok.lt (h : Ok l) : cls l < nC := by cases l; /-> h : Ok []  ⊢ cls [] < nC -/ exacts [h, h.1]
theorem Sat.lt (h : Sat f l B) : B < D := by cases l; /-> h : Sat f [] B -/ exacts [h, h.1]
theorem top_lt : top f n < 4 := by unfold top; /-> ⊢ ↑(f (port n 3)) + 2 * ↑(f (port n 4)) < 4 -/ omega

def In (n : ℕ) (p : Site) : Prop := 1 ≤ p.1 + p.2 ∧ p.1 + p.2 ≤ 2 ∧ -1 ≤ p.1 - p.2 ∧ p.1 - p.2 ≤ 2 * n
/-- Two lines touch. `Edge l 0` says that the word has a loop. -/
def Edge (l : List ℕ) (e : ℕ) : Prop := ∃ p q, (King p q ∧ In (sz l) p ∧ In (sz l) q) ∧
  ∀ f B, Sat f l B → bt B (e / 3) = bt B (e % 3) → f p = f q
def Typ (l : List ℕ) (y : ℕ) : Prop := ∀ e < nE, fat y e ≠ 0 → Edge l e

theorem Edge.cons : Edge l 0 → Edge (a :: l) 0 := fun ⟨p, q, g, i⟩ =>
  ⟨p, q, ⟨g.1, by simp only [In, sz] at *; omega⟩, fun f _ ⟨_, A, s, _⟩ _ => i f A s rfl⟩

structure Fit (l : List ℕ) (p : ℕ) (w : List ℕ) : Prop where
  lt : p < nP
  y : py p = cls l
  c : pc p = cls w
  l : Ok l
  w : Ok w

variable (F : Facts)
include F

theorem st_cases (h : a < nL) : st a = 0 ∨ st a = 1 := by have := (fact% F 0).2.2.2.2.2.2.2.2.2 a h; /-> this : st a ≤ 1 -/ omega

theorem hS_ne {c A} (h : a < nL) (o : ok c (top f n) A ≠ 0) (u : hL a A (st a * top f (n + 1)) B ≠ 0) :
    hS c a (top f n) A (top f (n + st a)) B ≠ 0 := by
  rcases st_cases F h with e | e <;> simpa [hS, e, o] using u

theorem Sat.ok (s : Sat f l B) (h : Ok l) : ok (cls l) (top f (sz l)) B ≠ 0 := by
  induction l generalizing B with
  --> s : Sat f [] B;  h : Ok []  ⊢ Numerics.ok (cls []) (top f (sz [])) B ≠ 0
  | nil => exact ((fact% F 1) B s _ top_lt B s).2.1
  | cons a l ih =>
    --> a : ℕ;  ih : ∀ {B : ℕ}, Sat f l B → Ok l → Numerics.ok (cls l) (top f (sz l)) B ≠ 0
    --> s : Sat f (a :: l) B;  h : Ok (a :: l)  ⊢ Numerics.ok (cls (a :: l)) (top f (sz (a :: l))) B ≠ 0
    obtain ⟨b, A, s, u⟩ := s
    --> b : B < D;  A : ℕ;  s : Sat f l A;  u : hL a A (st a * top f (sz l + 1)) B ≠ 0
    exact ((((fact% F 2) _ h.2.2.lt a h.2.1).resolve_left h.1.not_ge).2 _ top_lt A s.lt _ top_lt B b).resolve_left
      (hS_ne F h.2.1 (ih s h.2.2) u)

theorem Sat.pop (s : Sat f (a :: l) B) (h : Ok (a :: l)) :
    ∃ A, Sat f l A ∧ hS (cls l) a (top f (sz l)) A (top f (sz l + st a)) B ≠ 0 :=
  s.2.imp fun _ s => ⟨s.1, hS_ne F h.2.1 (s.1.ok F h.2.2) s.2⟩

theorem Typ.cons (t : Typ l y) (hy : y < nY) (c : cl y = cls l) (h : Ok (a :: l)) : fx y a < nY ∧ Typ (a :: l) (fx y a) := by
  refine ((c ▸ (fact% F 3) y hy a h.2.1).resolve_left h.1.not_ge).imp_right fun b e he x => ?_
  --> b : ∀ e < nE, fat (fx y a) e = 0 ∨ (if why y a e < 4 then st a = 1 else why y a e - 4 < nE ∧ fat y (why y a e - 4) ≠ 0) ∧ ∀ z < 4, ∀ A < D, ∀ x < 4, ∀ B < D, hS (cls l) a z A x B = 0 ∨ bt B (e / 3) ≠ bt B (e % 3) ∨ if why y a e < 4 then bt (z + 4 * x) ((why y a e + 1) / 2) = bt x (why y a e / 2) else bt A ((why y a e - 4) / 3) = bt A ((why y a e - 4) % 3)
  --> e : ℕ;  he : e < nE;  x : fat (fx y a) e ≠ 0  ⊢ Edge (a :: l) e
  obtain ⟨k, b⟩ := (b e he).resolve_left x
  --> k : if why y a e < 4 then st a = 1 else why y a e - 4 < nE ∧ fat y (why y a e - 4) ≠ 0
  --> b : ∀ z < 4, ∀ A < D, ∀ x < 4, ∀ B < D, hS (cls l) a z A x B = 0 ∨ bt B (e / 3) ≠ bt B (e % 3) ∨ if why y a e < 4 then bt (z + 4 * x) ((why y a e + 1) / 2) = bt x (why y a e / 2) else bt A ((why y a e - 4) / 3) = bt A ((why y a e - 4) % 3)
  have b f B (s : Sat f (a :: l) B) v := (s.pop F h).imp fun A u =>
    And.intro u.1 (((b _ top_lt A u.1.lt _ top_lt B s.lt).resolve_left u.2).neg_resolve_left v)
  --> b : ∀ (f : Site → Fin 2) (B : ℕ), Sat f (a :: l) B → bt B (e / 3) = bt B (e % 3) → ∃ a_1, Sat f l a_1 ∧ if why y a e < 4 then bt (top f (sz l) + 4 * top f (sz l + st a)) ((why y a e + 1) / 2) = bt (top f (sz l + st a)) (why y a e / 2) else bt a_1 ((why y a e - 4) / 3) = bt a_1 ((why y a e - 4) % 3)
  generalize why y a e = j at k b
  --> j : ℕ;  k : if j < 4 then st a = 1 else j - 4 < nE ∧ fat y (j - 4) ≠ 0
  --> b : ∀ (f : Site → Fin 2) (B : ℕ), Sat f (a :: l) B → bt B (e / 3) = bt B (e % 3) → ∃ a_1, Sat f l a_1 ∧ if j < 4 then bt … ((j + 1) / 2) = bt (top f (sz l + st a)) (j / 2) else bt a_1 ((j - 4) / 3) = bt a_1 ((j - 4) % 3)
  split_ifs at k b with j4
  --> j4 : j < 4;  k : st a = 1
  --> b : ∀ (f : Site → Fin 2) (B : ℕ), Sat f (a :: l) B → bt B (e / 3) = bt B (e % 3) → ∃ a_1, Sat f l a_1 ∧ …
  · refine ⟨port (sz l + j / 3) (if j % 3 = 0 then 3 else 4), port (sz l + 1) (3 + j / 2), ?_, fun f B s v => ?_⟩
    --> ⊢ King (port (sz l + j / 3) (if j % 3 = 0 then 3 else 4)) (port (sz l + 1) (3 + j / 2)) ∧ In (sz (a :: l)) (port (sz l + j / 3) (if j % 3 = 0 then 3 else 4)) ∧ In (sz (a :: l)) (port (sz l + 1) (3 + j / 2))
    · clear * - k j4
      interval_cases j <;> norm_num [In, port, sz, k] <;> geo
    --> f : Site → Fin 2;  B : ℕ;  s : Sat f (a :: l) B;  v : bt B (e / 3) = bt B (e % 3)
    --> ⊢ f (port (sz l + j / 3) (if j % 3 = 0 then 3 else 4)) = f (port (sz l + 1) (3 + j / 2))
    obtain ⟨A, -, u⟩ := b f B s v
    --> A : ℕ
    --> u : bt (top f (sz l) + 4 * top f (sz l + st a)) ((j + 1) / 2) = bt (top f (sz l + st a)) (j / 2)
    clear * - k j4 u
    have e : ∀ a b c d : Fin 2, bt (a + 2 * b + 4 * (c + 2 * d)) ((j + 1) / 2) = bt (c + 2 * d) (j / 2) → [a, b, b, c][j] = [c, c, d, d][j] := by
      clear u; revert j; /-> ⊢ ∀ (j : ℕ) (j4 : j < 4) (a b c d : Fin 2), … -/ decide +kernel
    have := e _ _ _ _ (k ▸ u)
    --> this : [f (port (sz l) 3), f (port (sz l) 4), f (port (sz l) 4), f (port (sz l + 1) 3)][j] = [f (port (sz l + 1) 3), f (port (sz l + 1) 3), f (port (sz l + 1) 4), f (port (sz l + 1) 4)][j]
    interval_cases j <;> exact this
  --> j4 : ¬j < 4;  k : j - 4 < nE ∧ fat y (j - 4) ≠ 0
  --> b : ∀ (f : Site → Fin 2) (B : ℕ), Sat f (a :: l) B → bt B (e / 3) = bt B (e % 3) → ∃ a, Sat f l a ∧ bt a ((j - 4) / 3) = bt a ((j - 4) % 3)
  · obtain ⟨p, q, g, i⟩ := t _ k.1 k.2
    --> p q : Site;  g : King p q ∧ In (sz l) p ∧ In (sz l) q
    --> i : ∀ (f : Site → Fin 2) (B : ℕ), Sat f l B → bt B ((j - 4) / 3) = bt B ((j - 4) % 3) → f p = f q
    exact ⟨p, q, ⟨g.1, by simp only [In, sz] at g ⊢; omega⟩, fun f B s v => (b f B s v).elim fun A u => i f A u.1 u.2⟩

theorem Ok.start (h : Ok w) : Fit [] (p0 (cls w)) w ∧ kind (p0 (cls w)) = 0 :=
  have ⟨a, b, c, d⟩ := ((fact% F 4) _ h.lt).1
  ⟨⟨a, c, d, F.1.2.2.1, h⟩, b⟩

theorem Fit.pop (h : Fit l p (a :: w)) (k : kind p = 0) (hj : j < 3) : Fit l («to» j (pe p (cls w) a)) w :=
  have ⟨a, b, c⟩ := ((((fact% F 5) p h.lt _ h.w.2.2.lt a h.w.2.1).neg_resolve_left k).neg_resolve_left h.c.symm j hj).1
  ⟨a, b.trans h.y, c, h.l, h.w.2.2⟩

theorem Fit.node (h : Fit l p w) (k : kind p = 2) : Fit (pa p :: l) (pn p) w ∧ pn p < p ∧ kind (pn p) + 2 * st (pa p) = 2 :=
  have ⟨a, b, c, d, e, f⟩ := h.y ▸ (((fact% F 6) p h.lt).neg_resolve_left k).1
  ⟨⟨a.trans h.lt, e, f.trans h.c, ⟨c, b, h.l⟩, h.w⟩, a, d⟩

theorem Fit.gate (h : Fit l p w) (k : kind p = 1) (hj : j < pa p) : Fit l (tn (pn p + j)) w ∧ kind (tn (pn p + j)) = 2 :=
  have ⟨a, b, c, d⟩ := ((((fact% F 7) p h.lt).neg_resolve_left k).2.2.2 j hj).1
  ⟨⟨a, c.trans h.y, d.trans h.c, h.l, h.w⟩, b⟩

theorem blank (n : ℕ) : cls (.replicate n 0) = 0 ∧ sz (.replicate n 0) = n ∧ Ok (.replicate n 0) ∧ ∀ f, Sat f (.replicate n 0) 0 := by
  have ⟨d, l, c, _, _, s, x, _⟩ := F.1
  --> d : 0 < D;  l : 0 < nL;  c : 0 < nC;  left✝¹ : 0 < nY;  left✝ : 0 < nE;  s : st 0 = 1;  x : nx 0 0 = 0
  --> right✝ : cl 0 = 0 ∧ (∀ e < nE, fat 0 e = 0) ∧ ∀ a < nL, st a ≤ 1
  induction n with
  --> ⊢ cls (List.replicate 0 0) = 0 ∧ sz (List.replicate 0 0) = 0 ∧ Ok (List.replicate 0 0) ∧ ∀ (f : Site → Fin 2), Sat f (List.replicate 0 0) 0
  | zero => exact ⟨rfl, rfl, c, fun _ => d⟩
  | succ n ih =>
    --> ih : cls (List.replicate n 0) = 0 ∧ sz (List.replicate n 0) = n ∧ Ok (List.replicate n 0) ∧ ∀ (f : Site → Fin 2), Sat f (List.replicate n 0) 0
    --> ⊢ cls (List.replicate (n + 1) 0) = 0 ∧ sz (List.replicate (n + 1) 0) = n + 1 ∧ Ok (List.replicate (n + 1) 0) ∧ ∀ (f : Site → Fin 2), Sat f (List.replicate (n + 1) 0) 0
    simp only [List.replicate, cls, sz, Ok, Sat, ih, d, l, c, s, x, true_and, one_mul]
    --> ⊢ ∀ (f : Site → Fin 2), ∃ A, Sat f (List.replicate n 0) A ∧ hL 0 A (top f (n + 1)) 0 ≠ 0
    exact fun f => ⟨0, ih.2.2.2 f, ((fact% F 1) 0 d _ top_lt 0 d).1⟩

end Uz

end

section -- Uz.Run

/-! A run of an automaton is a positive functional on its vertices. It may follow back-off rows at any time. -/
namespace Uz
open Finset Numerics
open scoped ENNReal Classical

abbrev Fn := (ℕ → ℝ≥0∞) → ℝ≥0∞
structure Pos (U : Fn) (S : ℕ → Prop) : Prop where
  lin (s : Finset ℕ) (c : ℕ → ℝ≥0∞) (f : ℕ → ℕ → ℝ≥0∞) : ∑ j ∈ s, c j * U (f j) = U fun i => ∑ j ∈ s, c j * f j i
  mono {f h : ℕ → ℝ≥0∞} : (∀ i, S i → f i ≤ h i) → U f ≤ U h

noncomputable def row (r : ℕ) : Fn := fun f =>
  ∑ e ∈ range (r % 64), 268435456⁻¹ * (en (r / 64 + e) / 16777216 : ℕ) * f (en (r / 64 + e) % 16777216)

variable {U V : Fn} {S T x : ℕ → Prop} {l w : List ℕ} {g y a r i p k d : ℕ}

theorem Pos.mul (h : Pos U S) (c f) : c * U f = U fun i => c * f i := by simpa using h.lin {0} (fun _ => c) fun _ => f
theorem Pos.imp (h : Pos U S) (e : ∀ i, S i → T i) : Pos U T := ⟨h.lin, fun k => h.mono fun i s => k i (e i s)⟩
theorem Pos.eval (h : S i) : Pos (· i) S := ⟨fun _ _ _ => rfl, fun k => k i h⟩
theorem Pos.comp {K : ℕ → Fn} (h : Pos U S) (k : ∀ i, S i → Pos (K i) T) : Pos (fun f => U (K · f)) T :=
  ⟨fun s c f => (h.lin ..).trans (le_antisymm (h.mono fun i e => ((k i e).lin s c f).le) (h.mono fun i e => ((k i e).lin s c f).ge)),
    fun m => h.mono fun i e => (k i e).mono m⟩
theorem pos_row (h : ∀ e < r % 64, S (en (r / 64 + e) % 16777216)) : Pos (row r) S :=
  ⟨fun s c f => by simp only [row, mul_sum, sum_comm (s := s), mul_left_comm (c _)],
    fun m => sum_le_sum fun e he => by grw [m _ (h e (mem_range.1 he))]⟩

theorem row_nat (r : ℕ) (x : ℕ → ℕ) : 268435456 * row r (x ·) =
    (∑ e ∈ range (r % 64), en (r / 64 + e) / 16777216 * x (en (r / 64 + e) % 16777216) : ℕ) := by
  simp [row, mul_sum, ← mul_assoc, ENNReal.mul_inv_cancel]

theorem scale {a b : ℝ≥0∞} : 268435456 * a ≤ 268435456 * b → a ≤ b := (ENNReal.mul_le_mul_iff_right (by simp) (by simp)).1

noncomputable def back (g y : ℕ) (x : ℕ → Prop) (U : Fn) : Fn := fun f => U fun i => if x i then f i else row («rw» g y nL i) f

inductive Run (g : ℕ) : List ℕ → Fn → Prop
  | nil : Run g [] (· 0)
  | eps {l U : _} (x : ℕ → Prop) : Run g l U → (∀ i < ns g (cls l), x i ∨ «rw» g (cls l) nL i ≠ 0) → Run g l (back g (cls l) x U)
  | cons {l U : _} (a : ℕ) : Run g l U → Pos U (fun i => i < ns g (cls l) ∧ «rw» g (cls l) a i ≠ 0) →
    Run g (a :: l) fun f => U fun i => row («rw» g (cls l) a i) f

noncomputable def own (g y i : ℕ) : ℝ≥0∞ := if ty g (cl y) i = y then 268435456⁻¹ ^ i else 0

theorem le_own (h : hit g y r ≠ 0) (r0 : r ≠ 0) (lt : ∀ e < r % 64, en (r / 64 + e) % 16777216 < k) :
    268435456⁻¹ ^ k ≤ row r (own g y) := by
  rw [hit, if_neg r0] at h
  --> h : (∑ e ∈ range (r % 64), if ty g (cl y) (en (r / 64 + e) % 16777216) = y then en (r / 64 + e) / 16777216 else 0) ≠ 0
  obtain ⟨e, he, h⟩ := exists_ne_zero_of_sum_ne_zero h
  --> e : ℕ;  he : e ∈ range (r % 64)
  --> h : (if ty g (cl y) (en (r / 64 + e) % 16777216) = y then en (r / 64 + e) / 16777216 else 0) ≠ 0
  rw [ite_ne_right_iff, ← Nat.one_le_iff_ne_zero] at h
  --> h : ty g (cl y) (en (r / 64 + e) % 16777216) = y ∧ 1 ≤ en (r / 64 + e) / 16777216
  refine le_trans ?_ (single_le_sum (by simp) he)
  --> ⊢ 268435456⁻¹ ^ k ≤ 268435456⁻¹ * ↑(en (r / 64 + e) / 16777216) * own g y (en (r / 64 + e) % 16777216)
  grw [own, if_pos h.1, ← h.2, Nat.cast_one, mul_one, ← pow_succ']
  --> ⊢ 268435456⁻¹ ^ k ≤ 268435456⁻¹ ^ (en (r / 64 + e) % 16777216 + 1)
  exact pow_le_pow_of_le_one (by simp) (by simp) (lt e (mem_range.1 he))

variable (F : Facts) (G : g < nG + 1)
include F

theorem Ok.length (h : Ok l) : l.length + cls l ≤ nC * sz l := by
  induction l with
  --> h : Ok []  ⊢ [].length + cls [] ≤ nC * sz []
  | nil => simp [cls]
  | cons a l ih =>
    --> a : ℕ;  ih : Ok l → l.length + cls l ≤ nC * sz l;  h : Ok (a :: l)
    --> ⊢ (a :: l).length + cls (a :: l) ≤ nC * sz (a :: l)
    have := ih h.2.2
    --> this : l.length + cls l ≤ nC * sz l
    have := h.1
    --> this : nx (cls l) a < nC
    rw [List.length_cons, cls, sz]
    --> ⊢ l.length + 1 + nx (cls l) a ≤ nC * (sz l + st a)
    rcases (((fact% F 2) _ h.2.2.lt a h.2.1).resolve_left h.1.not_ge).1 with e | e <;> grind

include G

local macro:max "rows%" F:ident G:ident o:term:max : term => `(((fact% $F 11) _ $G).2.2.2.2.2.2 _ (Ok.lt $o))

theorem pos_eps (o : Ok l) (h : Pos U fun i => i < ns g (cls l) ∧ (x i ∨ i < k + 1)) :
    Pos (back g (cls l) x U) fun i => i < ns g (cls l) ∧ (x i ∨ i < k) := by
  refine h.comp fun i hi => ?_
  --> i : ℕ;  hi : i < ns g (cls l) ∧ (x i ∨ i < k + 1)
  --> ⊢ Pos (fun f => if x i then f i else row (rw g (cls l) nL i) f) fun i => i < ns g (cls l) ∧ (x i ∨ i < k)
  split_ifs with q
  --> q : x i  ⊢ Pos (fun f => f i) fun i => i < ns g (cls l) ∧ (x i ∨ i < k)
  · exact .eval ⟨hi.1, .inl q⟩
  --> q : ¬x i  ⊢ Pos (fun f => row (rw g (cls l) nL i) f) fun i => i < ns g (cls l) ∧ (x i ∨ i < k)
  · exact pos_row fun e he => by have := ((rows% F G o).2.2 i hi.1).2.2.1 e he; have := hi.2.resolve_left q; /-> e : ℕ;  he : e < rw g (cls l) nL i % 64;  this✝ : en (rw g (cls l) nL i / 64 + e) % 16777216 < i;  this : i < k + 1  ⊢ en (rw g (cls l) nL i / 64 + e) % 16777216 < ns g (cls l) ∧ (x (en (rw g (cls l) nL i / 64 + e) % 16777216) ∨ en (rw g (cls l) nL i / 64 + e) % 16777216 < k) -/ omega

theorem Run.pos (h : Run g l U) (o : Ok l) : Pos U (· < ns g (cls l)) := by
  induction h with
  --> o : Ok []  ⊢ Pos (fun x => x 0) fun x => x < ns g (cls [])
  | nil => exact .eval ((fact% F 11) _ G).1
  --> x✝ : ℕ → Prop;  a✝¹ : Run g l U✝;  a✝ : ∀ i < ns g (cls l), x✝ i ∨ rw g (cls l) nL i ≠ 0
  --> ih : Ok l → Pos U✝ fun x => x < ns g (cls l)  ⊢ Pos (back g (cls l) x✝ U✝) fun x => x < ns g (cls l)
  | @eps l _ _ _ _ ih => exact (pos_eps F G (k := ns g (cls l)) o ((ih o).imp (by omega))).imp fun _ h => h.1
  --> a : ℕ;  a✝ : Run g l✝ U✝;  p : Pos U✝ fun i => i < ns g (cls l✝) ∧ rw g (cls l✝) a i ≠ 0
  --> a_ih✝ : Ok l✝ → Pos U✝ fun x => x < ns g (cls l✝);  o : Ok (a :: l✝)
  --> ⊢ Pos (fun f => U✝ fun i => row (rw g (cls l✝) a i) f) fun x => x < ns g (cls (a :: l✝))
  | cons a _ p => exact p.comp fun i hi => pos_row (((rows% F G o.2.2).2.2 i hi.1).2.2.2 a o.2.1)

/-- Back off until `x` holds. -/
theorem Run.res (h : Run g l U) (o : Ok l) (hx : ∀ i < ns g (cls l), x i ∨ «rw» g (cls l) nL i ≠ 0) : ∃ V, Run g l V ∧
    Pos V (fun i => i < ns g (cls l) ∧ x i) ∧ ∀ f, (∀ i < ns g (cls l), x i ∨ row («rw» g (cls l) nL i) f ≤ f i) → V f ≤ U f := by
  obtain ⟨k, p⟩ : ∃ k, Pos U fun i => i < ns g (cls l) ∧ (x i ∨ i < k) := ⟨ns g (cls l), (h.pos F G o).imp (by omega)⟩
  induction k generalizing U with
  --> p : Pos U fun i => i < ns g (cls l) ∧ (x i ∨ i < 0)
  | zero => exact ⟨U, h, p.imp (by simp), by simp⟩
  | succ k ih =>
    --> ih : ∀ {U : Fn}, Run g l U → (Pos U fun i => i < ns g (cls l) ∧ (x i ∨ i < k)) → ∃ V, Run g l V ∧ (Pos V fun i => i < ns g (cls l) ∧ x i) ∧ ∀ (f : ℕ → ℝ≥0∞), (∀ i < ns g (cls l), x i ∨ row (rw g (cls l) nL i) f ≤ f i) → V f ≤ U f
    --> p : Pos U fun i => i < ns g (cls l) ∧ (x i ∨ i < k + 1)
    obtain ⟨V, a, b, c⟩ := ih (h.eps x hx) (pos_eps F G o p)
    --> V : Fn;  a : Run g l V;  b : Pos V fun i => i < ns g (cls l) ∧ x i
    --> c : ∀ (f : ℕ → ℝ≥0∞), (∀ i < ns g (cls l), x i ∨ row (rw g (cls l) nL i) f ≤ f i) → V f ≤ back g (cls l) x U f
    exact ⟨V, a, b, fun f e => (c f e).trans (p.mono fun i hi => by split_ifs with q; /-> f : ℕ → ℝ≥0∞;  e : ∀ i < ns g (cls l), x i ∨ row (rw g (cls l) nL i) f ≤ f i;  i : ℕ;  hi : i < ns g (cls l) ∧ (x i ∨ i < k + 1);  q : x i  ⊢ f i ≤ f i -/ exacts [le_rfl, (e i hi.1).resolve_left q])⟩

theorem Run.empty (h : Run g l U) (e : l = []) : U = (· 0) := by
  have ⟨a, b, _⟩ := (fact% F 11) _ G
  --> a : 0 < ns g 0;  b : rw g 0 nL 0 = 0
  --> right✝ : ty g 0 0 = 0 ∧ 0 < mix g ∧ mix g < 268435456 ∧ (∀ i < ns g 0, rw g 0 0 i ≠ 0 ∨ rw g 0 nL i ≠ 0) ∧ ∀ c < nC, ns g c ≤ nB ∧ test g (p0 c) 0 < 16777216 ∧ ∀ i < ns g c, 1 ≤ z0 g c i ∧ z0 g c i ≤ 2 ^ 56 ∧ (∀ e < rw g c nL i % 64, en (rw g c nL i / 64 + e) % 16777216 < i) ∧ ∀ a < nL, ∀ e < rw g c a i % 64, en (rw g c a i / 64 + e) % 16777216 < ns g (nx c a)
  induction h with cases e
  --> ⊢ (fun x => x 0) = fun x => x 0
  | nil => rfl
  --> x : ℕ → Prop;  a✝ : Run g [] U✝;  hx : ∀ i < ns g (cls []), x i ∨ rw g (cls []) nL i ≠ 0
  --> ih : [] = [] → U✝ = fun x => x 0  ⊢ back g (cls []) x U✝ = fun x => x 0
  | eps x _ hx ih => ext f; /-> f : ℕ → ℝ≥0∞  ⊢ back g (cls []) x U✝ f = f 0 -/ simp [back, ih rfl, (hx 0 a).neg_resolve_right b]

theorem Run.path (h : Run g l V) (o : Ok l) (d : ¬Edge l 0) :
    ∃ y < nY, Typ l y ∧ cl y = cls l ∧ (268435456⁻¹ ^ nB) ^ l.length ≤ V (own g y) := by
  have ⟨Y, E, _, _, a, b, _⟩ := F.1.2.2.2
  --> Y : 0 < nY;  E : 0 < nE;  left✝¹ : st 0 = 1;  left✝ : nx 0 0 = 0;  a : cl 0 = 0
  --> b : ∀ e < nE, fat 0 e = 0;  right✝ : ∀ a < nL, st a ≤ 1
  induction h with
  --> o : Ok [];  d : ¬Edge [] 0
  --> ⊢ ∃ y < nY, Typ [] y ∧ cl y = cls [] ∧ (268435456⁻¹ ^ nB) ^ [].length ≤ (fun x => x 0) (own g y)
  | nil => exact ⟨0, Y, fun e h n => (n (b e h)).elim, a, by simp [own, a, ((fact% F 11) _ G).2.2.1]⟩
  | eps x h hx ih =>
    --> x : ℕ → Prop;  h : Run g l✝ U✝;  hx : ∀ i < ns g (cls l✝), x i ∨ rw g (cls l✝) nL i ≠ 0
    --> ih : Ok l✝ → ¬Edge l✝ 0 → ∃ y < nY, Typ l✝ y ∧ cl y = cls l✝ ∧ (268435456⁻¹ ^ nB) ^ l✝.length ≤ U✝ (own g y)
    --> o : Ok l✝;  d : ¬Edge l✝ 0
    --> ⊢ ∃ y < nY, Typ l✝ y ∧ cl y = cls l✝ ∧ (268435456⁻¹ ^ nB) ^ l✝.length ≤ back g (cls l✝) x U✝ (own g y)
    obtain ⟨y, lt, t, c, e⟩ := ih o d
    --> y : ℕ;  lt : y < nY;  t : Typ l✝ y;  c : cl y = cls l✝
    --> e : (268435456⁻¹ ^ nB) ^ l✝.length ≤ U✝ (own g y)
    refine ⟨y, lt, t, c, e.trans ((h.pos F G o).mono fun i hi => ?_)⟩
    --> i : ℕ;  hi : i < ns g (cls l✝)
    --> ⊢ own g y i ≤ if x i then own g y i else row (rw g (cls l✝) nL i) (own g y)
    split_ifs with q
    --> q : x i  ⊢ own g y i ≤ own g y i
    rfl
    --> q : ¬x i  ⊢ own g y i ≤ row (rw g (cls l✝) nL i) (own g y)
    rw [own, c]
    --> ⊢ (if ty g (cls l✝) i = y then 268435456⁻¹ ^ i else 0) ≤ row (rw g (cls l✝) nL i) (own g y)
    split_ifs with r
    --> r : ty g (cls l✝) i = y  ⊢ 268435456⁻¹ ^ i ≤ row (rw g (cls l✝) nL i) (own g y)
    · exact le_own (((c ▸ ((fact% F 12) g G y lt).1) i hi).neg_resolve_left r) ((hx i hi).resolve_left q) ((rows% F G o).2.2 i hi).2.2.1
    --> r : ¬ty g (cls l✝) i = y  ⊢ 0 ≤ row (rw g (cls l✝) nL i) (own g y)
    · simp
  | cons a h v ih =>
    --> a : ℕ;  h : Run g l✝ U✝;  v : Pos U✝ fun i => i < ns g (cls l✝) ∧ rw g (cls l✝) a i ≠ 0
    --> ih : Ok l✝ → ¬Edge l✝ 0 → ∃ y < nY, Typ l✝ y ∧ cl y = cls l✝ ∧ (268435456⁻¹ ^ nB) ^ l✝.length ≤ U✝ (own g y)
    --> o : Ok (a :: l✝);  d : ¬Edge (a :: l✝) 0
    --> ⊢ ∃ y < nY, Typ (a :: l✝) y ∧ cl y = cls (a :: l✝) ∧ (268435456⁻¹ ^ nB) ^ (a :: l✝).length ≤ (fun f => U✝ fun i => row (rw g (cls l✝) a i) f) (own g y)
    obtain ⟨y, lt, t, c, e⟩ := ih o.2.2 (mt Edge.cons d)
    --> y : ℕ;  lt : y < nY;  t : Typ l✝ y;  c : cl y = cls l✝
    --> e : (268435456⁻¹ ^ nB) ^ l✝.length ≤ U✝ (own g y)
    have t := t.cons F lt c o
    --> t : fx y a < nY ∧ Typ (a :: l✝) (fx y a)
    have f := ((c ▸ ((fact% F 12) g G y lt).2 a o.2.1).resolve_left o.1.not_ge).resolve_left (mt (t.2 0 E) d)
    --> f : cl (fx y a) = nx (cls l✝) a ∧ ∀ i < ns g (cls l✝), ty g (cls l✝) i ≠ y ∨ hit g (fx y a) (rw g (cls l✝) a i) ≠ 0
    refine ⟨_, t.1, t.2, f.1, ?_⟩
    --> ⊢ (268435456⁻¹ ^ nB) ^ (a :: l✝).length ≤ (fun f => U✝ fun i => row (rw g (cls l✝) a i) f) (own g (fx y a))
    grw [List.length_cons, pow_succ', e, v.mul]
    --> ⊢ (U✝ fun i => 268435456⁻¹ ^ nB * own g y i) ≤ (fun f => U✝ fun i => row (rw g (cls l✝) a i) f) (own g (fx y a))
    refine v.mono fun i hi => ?_
    --> i : ℕ;  hi : i < ns g (cls l✝) ∧ rw g (cls l✝) a i ≠ 0
    --> ⊢ 268435456⁻¹ ^ nB * own g y i ≤ row (rw g (cls l✝) a i) (own g (fx y a))
    rw [own, c]
    --> ⊢ (268435456⁻¹ ^ nB * if ty g (cls l✝) i = y then 268435456⁻¹ ^ i else 0) ≤ …
    split_ifs with q
    --> q : ty g (cls l✝) i = y
    --> ⊢ 268435456⁻¹ ^ nB * 268435456⁻¹ ^ i ≤ row (rw g (cls l✝) a i) (own g (fx y a))
    · exact (mul_le_of_le_one_right (by simp) (pow_le_one₀ (by simp) (by simp))).trans (le_own ((f.2 i hi.1).neg_resolve_left q) hi.2
        fun e he => (((rows% F G o.2.2).2.2 i hi.1).2.2.2 a o.2.1 e he).trans_le (rows% F G o).1)
    --> q : ¬ty g (cls l✝) i = y  ⊢ 268435456⁻¹ ^ nB * 0 ≤ row (rw g (cls l✝) a i) (own g (fx y a))
    · simp

theorem run_blank : ∀ᶠ K : ℕ in .atTop, ∀ W, ∃ V, Run g (.replicate W 0) V ∧ V (z0 g 0 ·) ≤ K ^ (W + 1) := by
  have bd (f : ℕ → ℝ≥0∞) (h : ∀ i, f i ≠ ⊤) : ∀ᶠ K : ℕ in .atTop, 2 ^ 56 ≤ K ∧ ∀ i < ns g 0, f i ≤ K :=
    (Filter.eventually_ge_atTop _).and ((Set.finite_lt_nat _).eventually_all.2 fun i _ =>
      ENNReal.tendsto_nat_nhds_top.eventually_const_le (h i).lt_top)
  have fin r (f : ℕ → ℕ) : row r (f ·) ≠ ⊤ := by simp [row, ENNReal.mul_eq_top]
  have R := (rows% F G (blank F 0).2.2.1).2.2
  --> R : ∀ i < ns g (cls (List.replicate 0 0)), 1 ≤ z0 g (cls (List.replicate 0 0)) i ∧ z0 g (cls (List.replicate 0 0)) i ≤ 2 ^ 56 ∧ (∀ e < rw g (cls (List.replicate 0 0)) nL i % 64, en (rw g (cls (List.replicate 0 0)) nL i / 64 + e) % 16777216 < i) ∧ ∀ a < nL, ∀ e < rw g (cls (List.replicate 0 0)) a i % 64, en (rw g (cls (List.replicate 0 0)) a i / 64 + e) % 16777216 < ns g (nx (cls (List.replicate 0 0)) a)
  obtain ⟨A, a1, a2⟩ := (bd _ fun i => fin («rw» g 0 nL i) 1).exists
  --> A : ℕ;  a1 : 2 ^ 56 ≤ A;  a2 : ∀ i < ns g 0, (row (rw g 0 nL i) fun x => ↑(1 x)) ≤ ↑A
  filter_upwards [bd _ fun i => fin («rw» g 0 0 i) (A ^ ·)] with K ⟨k1, k2⟩ W
  --> K : ℕ;  k1 : 2 ^ 56 ≤ K;  k2 : ∀ i < ns g 0, (row (rw g 0 0 i) fun x => ↑(A ^ x)) ≤ ↑K;  W : ℕ
  have le i : (K : ℝ≥0∞) ≤ K * (A ^ i : ℕ) := mod_cast Nat.le_mul_of_pos_right _ (by positivity)
  obtain ⟨V, h, v⟩ : ∃ V, Run g (.replicate W 0) V ∧ (V fun i => (A ^ i : ℕ)) ≤ K ^ W := by
    induction W with
    --> ⊢ ∃ V, Run g (List.replicate 0 0) V ∧ (V fun i => ↑(A ^ i)) ≤ ↑K ^ 0
    | zero => exact ⟨_, .nil, by simp⟩
    | succ W ih =>
      --> ih : ∃ V, Run g (List.replicate W 0) V ∧ (V fun i => ↑(A ^ i)) ≤ ↑K ^ W
      --> ⊢ ∃ V, Run g (List.replicate (W + 1) 0) V ∧ (V fun i => ↑(A ^ i)) ≤ ↑K ^ (W + 1)
      obtain ⟨U, h, ih⟩ := ih
      --> U : Fn;  h : Run g (List.replicate W 0) U;  ih : (U fun i => ↑(A ^ i)) ≤ ↑K ^ W
      obtain ⟨c, -, o, -⟩ := blank F W
      --> c : cls (List.replicate W 0) = 0;  o : Ok (List.replicate W 0)
      obtain ⟨V, v1, v2, v3⟩ := (c ▸ h.res F G o (x := («rw» g 0 0 · ≠ 0))) ((fact% F 11) _ G).2.2.2.2.2.1
      --> V : Fn;  v1 : Run g (List.replicate W 0) V;  v2 : Pos V fun i => i < ns g 0 ∧ rw g 0 0 i ≠ 0
      --> v3 : ∀ (f : ℕ → ℝ≥0∞), (∀ i < ns g 0, rw g 0 0 i ≠ 0 ∨ row (rw g 0 nL i) f ≤ f i) → V f ≤ U f
      refine ⟨_, v1.cons 0 (by rwa [c]), ?_⟩
      --> ⊢ (V fun i => row (rw g (cls (List.replicate W 0)) 0 i) fun i => ↑(A ^ i)) ≤ ↑K ^ (W + 1)
      grw [c, v2.mono fun i hi => (k2 i hi.1).trans (le i), ← v2.mul, v3 _ fun i hi => .inr ?_, ih, pow_succ']
      --> i : ℕ;  hi : i < ns g 0  ⊢ (row (rw g 0 nL i) fun i => ↑(A ^ i)) ≤ ↑(A ^ i)
      have p := pos_row (S := (· < i)) (r := «rw» g 0 nL i) (R i hi).2.2.1
      --> p : Pos (row (rw g 0 nL i)) fun x => x < i
      refine (ENNReal.mul_le_mul_iff_right (a := A) (by positivity) (by simp)).1 ?_
      --> ⊢ (↑A * row (rw g 0 nL i) fun i => ↑(A ^ i)) ≤ ↑A * ↑(A ^ i)
      grw [p.mul, p.mono (h := fun j => (A ^ i : ℕ) * (1 : ℕ → ℕ) j) fun j hj => ?_, ← p.mul, a2 i hi, mul_comm]
      --> j : ℕ;  hj : j < i  ⊢ ↑A * ↑(A ^ j) ≤ ↑(A ^ i) * ↑(1 j)
      norm_cast
      --> ⊢ A * A ^ j ≤ A ^ i * 1 j
      simpa [pow_succ'] using Nat.pow_le_pow_right (n := A) (by omega) hj
  obtain ⟨c, -, o, -⟩ := blank F W
  --> c : cls (List.replicate W 0) = 0;  o : Ok (List.replicate W 0)
  have p := c ▸ h.pos F G o
  --> p : Pos V fun x => x < ns g 0
  refine ⟨V, h, (p.mono fun i hi => (Nat.cast_le.2 ((R i hi).2.1.trans k1)).trans (le i)).trans ?_⟩
  --> ⊢ (V fun i => ↑K * ↑(A ^ i)) ≤ ↑K ^ (W + 1)
  grw [← p.mul, v, pow_succ']

end Uz

end

section -- Uz.Val

/-! The value of a configuration is at most the sum of the values of its successors. -/
namespace Uz
open Finset Problem Numerics
open scoped ENNReal
open Ins hiding bt base
open AO hiding Z

def Inv (W : ℕ) (r : Setoid Site) (l : List ℕ) (k u : ℕ) (w : List ℕ) : Prop :=
  W = sz l + sz w + (k + 3) / 2 ∧ ∀ f, r ≤ .ker f → ∃ A C, Sat f l A ∧ Sat (f ∘ gl W) w C ∧
    H u A (if k = 2 then top f (sz l + 1) else top (f ∘ gl W) (sz w + k)) (top (f ∘ gl W) (sz w)) C ≠ 0
noncomputable def Φ (W n : ℕ) (l : List ℕ) (k u : ℕ) (w : List ℕ) : ℝ≥0∞ :=
  ⨆ (r) (_ : Inv W r l k u w), phi (kingE (reg W (n + 1) (sz l + 1 + k / 2))) r
noncomputable def Val (W n : ℕ) (l : List ℕ) (p : ℕ) (w : List ℕ) : ℝ≥0∞ := ∑ k ∈ range 3, Φ W n l (kind p) (atom p k) w

variable {l w : List ℕ} {a p k u n W : ℕ} {r : Setoid Site}

theorem Inv.le (h : Inv W r l k u w) : phi (kingE (reg W (n + 1) (sz l + 1 + k / 2))) r ≤ Φ W n l k u w :=
  le_iSup₂_of_le r h le_rfl

theorem val_le {x} (k : kind p = 0) (h : ∀ u r, Inv W r l 0 u w → phi (kingE (reg W (n + 1) (sz l + 1))) r ≤ (x : ℝ≥0∞)) :
    Val W n l p w ≤ 3 * x := by
  rw [Val, k]
  --> ⊢ ∑ k ∈ range 3, Φ W n l 0 (atom p k) w ≤ 3 * x
  exact (sum_le_sum fun _ _ => iSup₂_le (h _)).trans (by simp)

theorem val_top (k : kind p = 0) : Val W 0 [] p w ≤ 3 * (256 ^ 3) ^ (W + 1) := by
  refine val_le k fun _ r _ => ?_
  --> r : Setoid Site;  x✝ : Inv W r [] 0 x✝¹ w
  --> ⊢ ↑(phi (kingE (reg W (0 + 1) (sz [] + 1))) r) ≤ (256 ^ 3) ^ (W + 1)
  have := phi_kingE_union_le ∅ (reg W 1 1) r
  --> this : phi (kingE (∅ ∪ reg W 1 1)) r ≤ 256 ^ #(reg W 1 1) * phi (kingE ∅) r
  rw [empty_union, show kingE ∅ = ∅ from rfl, phi_empty, mul_one] at this
  --> this : phi (kingE (reg W 1 1)) r ≤ 256 ^ #(reg W 1 1)
  rw [← pow_mul]
  --> ⊢ ↑(phi (kingE (reg W (0 + 1) (sz [] + 1))) r) ≤ 256 ^ (3 * (W + 1))
  norm_cast
  --> ⊢ phi (kingE (reg W (0 + 1) (sz [] + 1))) r ≤ 256 ^ (3 * (W + 1))
  refine this.trans (Nat.pow_le_pow_right (by omega) ((card_le_card_of_injOn (t := range 3 ×ˢ range (W + 1))
    (fun p => ((p.1 + p.2).toNat, (p.1 - p.2 + 1).toNat / 2)) (fun p => ?_) fun p hp q hq => ?_).trans (by simp)))
  --> k : kind p✝ = 0;  p : Site
  --> ⊢ p ∈ ↑(reg W 1 1) → (fun p => ((p.1 + p.2).toNat, (p.1 - p.2 + 1).toNat / 2)) p ∈ ↑(range 3 ×ˢ range (W + 1))
  · simp only [mem_coe, mem_product, mem_range]; /-> ⊢ p ∈ reg W 1 1 → (p.1 + p.2).toNat < 3 ∧ (p.1 - p.2 + 1).toNat / 2 < W + 1 -/ geo
  --> k : kind p✝ = 0;  p : Site;  hp : p ∈ ↑(reg W 1 1);  q : Site;  hq : q ∈ ↑(reg W 1 1)
  --> ⊢ (fun p => ((p.1 + p.2).toNat, (p.1 - p.2 + 1).toNat / 2)) p = (fun p => ((p.1 + p.2).toNat, (p.1 - p.2 + 1).toNat / 2)) q → p = q
  · revert hp hq; simp only [mem_coe]; /-> ⊢ p ∈ reg W 1 1 → q ∈ reg W 1 1 → … = ((q.1 + q.2).toNat, (q.1 - q.2 + 1).toNat / 2) → p = q -/ geo

theorem val_dead (k : kind p = 0) : Edge w 0 → Val W 0 [] p w ≤ 3 * 0 := by
  refine fun ⟨p, q, g, i⟩ => val_le k fun _ r ⟨e, h⟩ => ?_
  --> k : kind p✝ = 0;  x✝² : Edge w 0;  p q : Site;  g : King p q ∧ In (sz w) p ∧ In (sz w) q
  --> i : ∀ (f : Site → Fin 2) (B : ℕ), Sat f w B → bt B (0 / 3) = bt B (0 % 3) → f p = f q
  --> r : Setoid Site;  x✝ : Inv W r [] 0 x✝¹ w;  e : W = sz [] + sz w + (0 + 3) / 2
  --> h : ∀ (f : Site → Fin 2), r ≤ Setoid.ker f → ∃ A C, Sat f [] A ∧ Sat (f ∘ gl W) w C ∧ H x✝¹ A (if 0 = 2 then top f (sz [] + 1) else top (f ∘ gl W) (sz w + 0)) (top (f ∘ gl W) (sz w)) C ≠ 0
  --> ⊢ ↑(phi (kingE (reg W (0 + 1) (sz [] + 1))) r) ≤ 0
  unfold In King at g
  --> g : ((p.1 ≠ q.1 ∨ p.2 ≠ q.2) ∧ p.1 ≤ q.1 + 1 ∧ q.1 ≤ p.1 + 1 ∧ p.2 ≤ q.2 + 1 ∧ q.2 ≤ p.2 + 1) ∧ (1 ≤ p.1 + p.2 ∧ p.1 + p.2 ≤ 2 ∧ -1 ≤ p.1 - p.2 ∧ p.1 - p.2 ≤ 2 * ↑(sz w)) ∧ 1 ≤ q.1 + q.2 ∧ q.1 + q.2 ≤ 2 ∧ -1 ≤ q.1 - q.2 ∧ q.1 - q.2 ≤ 2 * ↑(sz w)
  rw [sz] at e
  --> e : W = 0 + sz w + (0 + 3) / 2
  rw [sz, phi_eq_zero_of_adj (x := gl W p) (y := gl W q) (adj_kingE (by geo) (by geo) (by geo))
    (rel_of_ker fun f hf => have ⟨_, B, _, s, _⟩ := h f hf; i _ B s rfl), Nat.cast_zero]

def site (n k : ℕ) : Site := if k < 5 then port (n + 1) k else port n (k - 2)

variable (F : Facts)
include F

theorem Inv.ne (h : Inv W r l k u w) : u ≠ 0 := by
  rintro rfl
  --> h : Inv W r l k 0 w  ⊢ False
  obtain ⟨A, C, s, t, e⟩ := h.2 0 fun _ _ _ => rfl
  --> A C : ℕ;  s : Sat 0 l A;  t : Sat (0 ∘ gl W) w C
  --> e : H 0 A (if k = 2 then top 0 (sz l + 1) else top (0 ∘ gl W) (sz w + k)) (top (0 ∘ gl W) (sz w)) C ≠ 0
  exact e (((fact% F 1) A s.lt _ (by split <;> exact top_lt) C t.lt).2.2 _ top_lt)

theorem val_start (o : Ok w) (e : W = sz w + 1) (h : ∀ f, r ≤ .ker f → ∃ C, Sat (f ∘ gl W) w C) :
    phi (kingE (reg W (n + 1) 0)) r ≤ 256 * Val W n [] (p0 (cls w)) w := by
  have i : Inv W r [] 0 (atom (p0 (cls w)) 0) w := ⟨by rw [sz]; omega, fun f hf => (h f hf).imp fun C s =>
    ⟨C, s.lt, s, (((fact% F 4) _ o.lt).2 C s.lt _ top_lt C s.lt).resolve_left (s.ok F o)⟩⟩
  grw [show reg W (n + 1) 0 = insert (port 0 0) (reg W (n + 1) 1) by ext p; geo, phi_kingE_insert_le,
    Val, (o.start F).2, sum_range_succ', ← i.le, Nat.cast_mul]
  --> ⊢ ↑256 * ↑(phi (kingE (reg W (n + 1) 1)) r) ≤ 256 * (∑ k ∈ range 2, Φ W n [] 0 (atom (p0 (cls w)) (k + 1)) w + ↑(phi (kingE (reg W (n + 1) (sz [] + 1 + 0 / 2))) r))
  exact mul_le_mul_right le_add_self _

theorem val_turn (h : Fit l p []) (k : kind p = 0) {x} (b : W = sz l + 1 → Val W n [] (p0 (cls l)) l ≤ x) :
    Val W (n + 1) l p [] ≤ 3 * (256 * (256 * x)) := by
  refine val_le k fun _ r ⟨(e : W = sz l + 1), i⟩ => ?_
  --> r : Setoid Site;  x✝ : Inv W r l 0 x✝¹ [];  e : W = sz l + 1
  --> i : ∀ (f : Site → Fin 2), r ≤ Setoid.ker f → ∃ A C, Sat f l A ∧ Sat (f ∘ gl W) [] C ∧ H x✝¹ A (if 0 = 2 then top f (sz l + 1) else top (f ∘ gl W) (sz [] + 0)) (top (f ∘ gl W) (sz [])) C ≠ 0
  --> ⊢ ↑(phi (kingE (reg W (n + 1 + 1) (sz l + 1))) r) ≤ 256 * (256 * x)
  grw [← e, turn_reg, phi_kingE_insert_le, phi_turn, Nat.cast_mul, val_start F h.l e fun f hf => ?_, b e]
  --> ⊢ ↑256 * (256 * x) ≤ 256 * (256 * x)
  · rfl
  --> f : Site → Fin 2;  hf : Setoid.comap (lg W) r ≤ Setoid.ker f  ⊢ ∃ C, Sat (f ∘ gl W) l C
  obtain ⟨A, -, s, -⟩ := i (f ∘ gl W) fun x y k => hf (by simpa [Setoid.comap_rel])
  --> A : ℕ;  s : Sat (f ∘ gl W) l A
  exact ⟨A, s⟩

theorem val_pop (h : Fit l p (a :: w)) (k : kind p = 0) :
    Val W n l p (a :: w) ≤ ∑ j ∈ range 3, if kind («to» j (pe p (cls w) a)) = st a then Val W n l («to» j (pe p (cls w) a)) w else 0 := by
  have b := (((fact% F 5) p h.lt _ h.w.2.2.lt a h.w.2.1).neg_resolve_left k).neg_resolve_left h.c.symm
  --> b : ∀ k < 3, («to» k (pe p (cls w) a) < nP ∧ py («to» k (pe p (cls w) a)) = py p ∧ pc («to» k (pe p (cls w) a)) = cls w) ∧ ix k (pe p (cls w) a) < 9 ∧ (∀ j < 3, k = j ∨ ix k (pe p (cls w) a) ≠ ix j (pe p (cls w) a)) ∧ ∀ A < D, ∀ x < 4, ∀ B < D, H (atom p k) A x x B = 0 ∨ ∀ z < 4, ∀ C < D, hS (cls w) a z C x B = 0 ∨ H (popped a (pe p (cls w) a) k) A x z C ≠ 0
  generalize pe p (cls w) a = e at *
  --> e : ℕ
  --> b : ∀ k < 3, («to» k e < nP ∧ py («to» k e) = py p ∧ pc («to» k e) = cls w) ∧ ix k e < 9 ∧ (∀ j < 3, k = j ∨ ix k e ≠ ix j e) ∧ ∀ A < D, ∀ x < 4, ∀ B < D, H (atom p k) A x x B = 0 ∨ ∀ z < 4, ∀ C < D, hS (cls w) a z C x B = 0 ∨ H (popped a e k) A x z C ≠ 0
  --> ⊢ Val W n l p (a :: w) ≤ ∑ j ∈ range 3, if kind («to» j e) = st a then Val W n l («to» j e) w else 0
  let G i := if kind («to» (i / 3) e) = st a then Φ W n l (kind («to» (i / 3) e)) (atom («to» (i / 3) e) (i % 3)) w else 0
  trans ∑ i ∈ (range 3).image (ix · e), G i
  --> ⊢ Val W n l p (a :: w) ≤ ∑ i ∈ image (fun x => ix x e) (range 3), G i
  · rw [Val, k, sum_image fun i hi j hj => ((b i (mem_range.1 hi)).2.2.1 j (mem_range.1 hj)).neg_resolve_right]
    --> ⊢ ∑ k ∈ range 3, Φ W n l 0 (atom p k) (a :: w) ≤ ∑ x ∈ range 3, G (ix x e)
    refine sum_le_sum fun j hj => iSup₂_le fun r ⟨x, i⟩ => ?_
    --> j : ℕ;  hj : j ∈ range 3;  r : Setoid Site;  x✝ : Inv W r l 0 (atom p j) (a :: w)
    --> x : W = sz l + sz (a :: w) + (0 + 3) / 2
    --> i : ∀ (f : Site → Fin 2), r ≤ Setoid.ker f → ∃ A C, Sat f l A ∧ Sat (f ∘ gl W) (a :: w) C ∧ H (atom p j) A (if 0 = 2 then top f (sz l + 1) else top (f ∘ gl W) (sz (a :: w) + 0)) (top (f ∘ gl W) (sz (a :: w))) C ≠ 0
    --> ⊢ ↑(phi (kingE (reg W (n + 1) (sz l + 1 + 0 / 2))) r) ≤ G (ix j e)
    have c := st_cases F h.w.2.1
    --> c : st a = 0 ∨ st a = 1
    have i : Inv W r l (st a) (popped a e j) w := ⟨by rw [sz] at x; omega, fun f hf => by
      --> f : Site → Fin 2;  hf : r ≤ Setoid.ker f
      --> ⊢ ∃ A C, Sat f l A ∧ Sat (f ∘ gl W) w C ∧ H (popped a e j) A (if st a = 2 then top f (sz l + 1) else top (f ∘ gl W) (sz w + st a)) (top (f ∘ gl W) (sz w)) C ≠ 0
      obtain ⟨A, B, s, t, u⟩ := i f hf
      --> A B : ℕ;  s : Sat f l A;  t : Sat (f ∘ gl W) (a :: w) B
      --> u : H (atom p j) A (if 0 = 2 then top f (sz l + 1) else top (f ∘ gl W) (sz (a :: w) + 0)) (top (f ∘ gl W) (sz (a :: w))) B ≠ 0
      obtain ⟨C, z, v⟩ := t.pop F h.w
      --> C : ℕ;  z : Sat (f ∘ gl W) w C
      --> v : hS (cls w) a (top (f ∘ gl W) (sz w)) C (top (f ∘ gl W) (sz w + st a)) B ≠ 0
      rw [if_neg (by omega)]
      --> ⊢ ∃ A C, Sat f l A ∧ Sat (f ∘ gl W) w C ∧ H (popped a e j) A (top (f ∘ gl W) (sz w + st a)) (top (f ∘ gl W) (sz w)) C ≠ 0
      exact ⟨A, C, s, z, (((b j (mem_range.1 hj)).2.2.2 A s.lt _ top_lt B t.lt).resolve_left u _ top_lt C z.lt).resolve_left v⟩⟩
    have q := (ite_ne_right_iff.1 (i.ne F)).1
    --> q : kind («to» (ix j e / 3) e) = st a
    simpa [G, popped, q, show st a / 2 = 0 by omega] using i.le (n := n)
  --> ⊢ ∑ i ∈ image (fun x => ix x e) (range 3), G i ≤ …
  · exact (sum_le_sum_of_subset (image_subset_iff.2 fun j hj => mem_range.2 (b j (mem_range.1 hj)).2.1)).trans
      (by simp [G, Val, sum_range_succ, add_assoc, ite_add_zero])

theorem val_node (h : Fit l p w) (k : kind p = 2) : Val W n l p w ≤ Val W n (pa p :: l) (pn p) w := by
  have e := (h.node F k).2.2
  --> e : kind (pn p) + 2 * st (pa p) = 2
  rw [Val, k]
  --> ⊢ ∑ k ∈ range 3, Φ W n l 2 (atom p k) w ≤ Val W n (pa p :: l) (pn p) w
  refine sum_le_sum fun j hj => iSup₂_le fun r ⟨x, i⟩ => le_trans ?_ (Inv.le (r := r) ⟨by rw [sz]; omega, fun f hf => ?_⟩)
  --> j : ℕ;  hj : j ∈ range 3;  r : Setoid Site;  x✝ : Inv W r l 2 (atom p j) w
  --> x : W = sz l + sz w + (2 + 3) / 2
  --> i : ∀ (f : Site → Fin 2), r ≤ Setoid.ker f → ∃ A C, Sat f l A ∧ Sat (f ∘ gl W) w C ∧ H (atom p j) A (if 2 = 2 then top f (sz l + 1) else top (f ∘ gl W) (sz w + 2)) (top (f ∘ gl W) (sz w)) C ≠ 0
  --> ⊢ ↑(phi (kingE (reg W (n + 1) (sz l + 1 + 2 / 2))) r) ≤ ↑(phi (kingE (reg W (n + 1) (sz (pa p :: l) + 1 + kind (pn p) / 2))) r)
  · exact le_of_eq (by congr 4; rw [sz]; /-> ⊢ sz l + 1 + 2 / 2 = sz l + st (pa p) + 1 + kind (pn p) / 2 -/ omega)
  --> j : ℕ;  hj : j ∈ range 3;  r : Setoid Site;  x✝ : Inv W r l 2 (atom p j) w
  --> x : W = sz l + sz w + (2 + 3) / 2
  --> i : ∀ (f : Site → Fin 2), r ≤ Setoid.ker f → ∃ A C, Sat f l A ∧ Sat (f ∘ gl W) w C ∧ H (atom p j) A (if 2 = 2 then top f (sz l + 1) else top (f ∘ gl W) (sz w + 2)) (top (f ∘ gl W) (sz w)) C ≠ 0
  --> f : Site → Fin 2;  hf : r ≤ Setoid.ker f
  --> ⊢ ∃ A C, Sat f (pa p :: l) A ∧ Sat (f ∘ gl W) w C ∧ H (atom (pn p) j) A (if kind (pn p) = 2 then top f (sz (pa p :: l) + 1) else top (f ∘ gl W) (sz w + kind (pn p))) (top (f ∘ gl W) (sz w)) C ≠ 0
  obtain ⟨A, C, s, t, u⟩ := i f hf
  --> A C : ℕ;  s : Sat f l A;  t : Sat (f ∘ gl W) w C
  --> u : H (atom p j) A (if 2 = 2 then top f (sz l + 1) else top (f ∘ gl W) (sz w + 2)) (top (f ∘ gl W) (sz w)) C ≠ 0
  obtain ⟨B, v⟩ := Mach.ex_sum (((((fact% F 6) p h.lt).neg_resolve_left k).2 j (mem_range.1 hj) A s.lt _ top_lt _ top_lt C t.lt).resolve_left u)
  --> B : Fin D
  --> v : hL (pa p) A (st (pa p) * top f (sz l + 1)) ↑B * H (atom (pn p) j) (↑B) (if st (pa p) = 0 then top f (sz l + 1) else top (f ∘ gl W) (sz w)) (top (f ∘ gl W) (sz w)) C ≠ 0
  refine ⟨B, C, ⟨B.2, A, s, left_ne_zero_of_mul v⟩, t, ?_⟩
  --> ⊢ H (atom (pn p) j) (↑B) … (top (f ∘ gl W) (sz w)) C ≠ 0
  obtain e | e : kind (pn p) = 0 ∧ st (pa p) = 1 ∨ kind (pn p) = 2 ∧ st (pa p) = 0 := by omega
  all_goals simpa [e, sz] using right_ne_zero_of_mul v

theorem val_gate (h : Fit l p w) (k : kind p = 1) :
    gw * Val W n l p w ≤ ∑ j ∈ range (pa p), wt (pn p + j) * Val W n l (tn (pn p + j)) w := by
  obtain ⟨a1, a2, cover, b⟩ := ((fact% F 7) p h.lt).neg_resolve_left k
  --> a1 : atom p 1 = 0;  a2 : atom p 2 = 0
  --> cover : ∀ m < 7, gw ≤ ∑ j ∈ range (pa p), ∑ k ∈ range 3, share (pn p + j) k m ∨ (sep p 0 0 1 = 0 ∨ sep p 0 0 2 = 0 ∨ sep p 0 0 3 = 0 ∨ sep p 0 0 4 = 0 ∨ (m = 1 ∨ 4 < m) ∧ (sep p 0 1 3 = 0 ∨ sep p 0 1 4 = 0)) ∨ sep p m 1 2 = 0 ∨ sep p m 2 3 = 0 ∨ sep p m 3 4 = 0 ∨ sep p m 2 4 = 0 ∨ sep p m 5 6 = 0 ∨ sep p m 5 3 = 0 ∨ sep p m 6 3 = 0 ∨ sep p m 6 4 = 0
  --> b : ∀ j < pa p, (tn (pn p + j) < nP ∧ kind (tn (pn p + j)) = 2 ∧ py (tn (pn p + j)) = py p ∧ pc (tn (pn p + j)) = pc p) ∧ ∀ k < 3, ∑ m ∈ range 7, share (pn p + j) k m ≤ wt (pn p + j) ∧ ∀ m < 7, share (pn p + j) k m = 0 ∨ ∀ c < 128, after p m c = 0 ∨ ∀ A < D, ∀ C < D, G p c A C = 0 ∨ H (atom (tn (pn p + j)) k) A (two c 3 4) (two c 1 2) C ≠ 0
  have z : Φ W n l 1 0 w = 0 := iSup₂_eq_bot.2 fun r i => (i.ne F rfl).elim
  rw [Val, sum_range_succ, sum_range_succ, sum_range_one, k, a1, a2, z]
  --> ⊢ ↑gw * (Φ W n l 1 (atom p 0) w + 0 + 0) ≤ ∑ j ∈ range (pa p), ↑(wt (pn p + j)) * Val W n l (tn (pn p + j)) w
  simp only [add_zero, Φ, ENNReal.mul_iSup]
  --> ⊢ ⨆ i, ⨆ (_ : Inv W i l 1 (atom p 0) w), ↑gw * ↑(phi (kingE (reg W (n + 1) (sz l + 1 + 1 / 2))) i) ≤ …
  refine iSup₂_le fun r ⟨x, i⟩ => ?_
  --> r : Setoid Site;  x✝ : Inv W r l 1 (atom p 0) w;  x : W = sz l + sz w + (1 + 3) / 2
  --> i : ∀ (f : Site → Fin 2), r ≤ Setoid.ker f → ∃ A C, Sat f l A ∧ Sat (f ∘ gl W) w C ∧ H (atom p 0) A (if 1 = 2 then top f (sz l + 1) else top (f ∘ gl W) (sz w + 1)) (top (f ∘ gl W) (sz w)) C ≠ 0
  --> ⊢ ↑gw * ↑(phi … r) ≤ …
  have key {m} (hm : m < 7) f (e : mv r (sz l + 1) m ≤ .ker f) : ∃ c < 128, (∀ k < 7, bt c k = (f (site (sz l) k) : Fin 2)) ∧
      after p m c ≠ 0 ∧ top (f ∘ gl W) (sz w) = two c 1 2 ∧ ∃ A C, Sat f l A ∧ Sat (f ∘ gl W) w C ∧ G p c A C ≠ 0 := by
    obtain ⟨c, hc⟩ := finFunctionFinEquiv.symm.surjective fun k : Fin 7 => f (site (sz l) k)
    --> c : Fin (2 ^ 7);  hc : finFunctionFinEquiv.symm c = fun k => f (site (sz l) ↑k)
    replace hc k (hk : k < 7) : bt c k = f (site (sz l) k) := congrArg Fin.val (congrFun hc ⟨k, hk⟩)
    rw [mv_le (c := c) hm fun k hk => (hc k (by omega)).trans (by rw [site, if_pos hk])] at e
    --> e : r ≤ Setoid.ker f ∧ Ins.bt (↑c) 0 = Ins.bt (↑c) (m / 5) ∧ Ins.bt (↑c) 0 = Ins.bt (↑c) (tgt m)
    obtain ⟨A, C, s, t, u⟩ := i f e.1
    --> A C : ℕ;  s : Sat f l A;  t : Sat (f ∘ gl W) w C
    --> u : H (atom p 0) A (if 1 = 2 then top f (sz l + 1) else top (f ∘ gl W) (sz w + 1)) (top (f ∘ gl W) (sz w)) C ≠ 0
    have g : gl W (port (sz w) 3) = port (sz l + 1) 1 ∧ gl W (port (sz w) 4) = port (sz l + 1) 2 ∧
      gl W (port (sz w + 1) 3) = port (sz l + 1) 0 ∧ gl W (port (sz w + 1) 4) = port (sz l + 1) 3 := by geo
    have v : G p c A C ≠ 0 := by
      simpa [G, two, hc, site, top, g, h.y, h.c] using And.intro u (And.intro (s.ok F h.l) (t.ok F h.w))
    refine ⟨c, c.2, hc, ite_ne_right_iff.2 ⟨e.2, ite_ne_right_iff.2 ⟨k, fun z => v ?_⟩⟩, by simp [two, hc, site, top, g], A, C, s, t, v⟩
    --> z : ∑ A ∈ range D, ∑ C ∈ range D, G p (↑c) A C = 0  ⊢ G p (↑c) A C = 0
    exact sum_eq_zero_iff.1 (sum_eq_zero_iff.1 z A (mem_range.2 s.lt)) C (mem_range.2 t.lt)
  have same {m a b} (s : sep p m a b = 0) (hm : m < 7 ∧ a < 7 ∧ b < 7) : mv r (sz l + 1) m (site (sz l) a) (site (sz l) b) :=
    rel_of_ker fun f e => by
      --> m a b : ℕ;  s : sep p m a b = 0;  hm : m < 7 ∧ a < 7 ∧ b < 7;  f : Site → Fin 2
      --> e : mv r (sz l + 1) m ≤ Setoid.ker f  ⊢ f (site (sz l) a) = f (site (sz l) b)
      obtain ⟨c, lt, hc, z, -⟩ := key hm.1 f e
      --> c : ℕ;  lt : c < 128;  hc : ∀ k < 7, bt c k = ↑(f (site (sz l) k));  z : after p m c ≠ 0
      rw [Fin.ext_iff, ← hc a hm.2.1, ← hc b hm.2.2]
      --> ⊢ bt c a = bt c b
      exact by_contra fun n => z (ite_eq_left_iff.1 (sum_eq_zero_iff.1 s c (mem_range.2 lt)) n)
  trans ∑ m ∈ range 7, ∑ j ∈ range (pa p), ∑ k ∈ range 3, share (pn p + j) k m * Φ W n l 2 (atom (tn (pn p + j)) k) w
  swap
  --> ⊢ ∑ m ∈ range 7, ∑ j ∈ range (pa p), ∑ k ∈ range 3, ↑(share (pn p + j) k m) * Φ W n l 2 (atom (tn (pn p + j)) k) w ≤ …
  · refine sum_comm.trans_le (sum_le_sum fun j hj => ?_)
    --> j : ℕ;  hj : j ∈ range (pa p)  ⊢ ∑ x ∈ range 7, ∑ k ∈ range 3, ↑(share (pn p + j) k x) * … ≤ …
    rw [Val, (h.gate F k (mem_range.1 hj)).2, sum_comm, mul_sum]
    --> ⊢ ∑ y ∈ range 3, ∑ x ∈ range 7, ↑(share (pn p + j) y x) * Φ W n l 2 (atom (tn (pn p + j)) y) w ≤ ∑ i ∈ range 3, ↑(wt (pn p + j)) * Φ W n l 2 (atom (tn (pn p + j)) i) w
    exact sum_le_sum fun k hk => by grw [← ((b j (mem_range.1 hj)).2 k (mem_range.1 hk)).1, Nat.cast_sum, sum_mul]
  --> ⊢ … ≤ ∑ m ∈ range 7, ∑ j ∈ range (pa p), ∑ k ∈ range 3, ↑(share (pn p + j) k m) * Φ W n l 2 (atom (tn (pn p + j)) k) w
  rw [show 1 / 2 = 0 from rfl, add_zero, elim (by omega), Nat.cast_sum, mul_sum]
  --> ⊢ ∑ i ∈ range 7, ↑gw * ↑(if Pre (fun a b => r (port (sz l + 1) a) (port (sz l + 1) b)) i then 0 else phi (kingE (reg W (n + 1) (sz l + 1 + 1))) (mv r (sz l + 1) i)) ≤ …
  refine sum_le_sum fun m hm => ?_
  --> m : ℕ;  hm : m ∈ range 7  ⊢ ↑gw * ↑(if Pre … m then 0 else phi … (mv r (sz l + 1) m)) ≤ …
  rw [mem_range] at hm
  --> hm : m < 7
  split_ifs with pre
  --> pre : Pre (fun a b => r (port (sz l + 1) a) (port (sz l + 1) b)) m
  --> ⊢ ↑gw * ↑0 ≤ ∑ j ∈ range (pa p), ∑ k ∈ range 3, ↑(share (pn p + j) k m) * Φ W n l 2 (atom (tn (pn p + j)) k) w
  · simp
  --> pre : ¬Pre (fun a b => r (port (sz l + 1) a) (port (sz l + 1) b)) m
  --> ⊢ ↑gw * ↑(phi … (mv r (sz l + 1) m)) ≤ …
  obtain e | e | e := cover m hm
  --> e : gw ≤ ∑ j ∈ range (pa p), ∑ k ∈ range 3, share (pn p + j) k m
  · grw [e]
    --> ⊢ ↑(∑ j ∈ range (pa p), ∑ k ∈ range 3, share (pn p + j) k m) * … ≤ …
    simp only [Nat.cast_sum, sum_mul]
    --> ⊢ ∑ x ∈ range (pa p), ∑ i ∈ range 3, ↑(share (pn p + x) i m) * … ≤ …
    refine sum_le_sum fun j hj => sum_le_sum fun k hk => ?_
    --> j : ℕ;  hj : j ∈ range (pa p);  k : ℕ;  hk : k ∈ range 3  ⊢ ↑(share (pn p + j) k m) * … ≤ …
    rcases ((b j (mem_range.1 hj)).2 k (mem_range.1 hk)).2 m hm with z | b
    --> z : share (pn p + j) k m = 0
    · simp [z]
    --> b : ∀ c < 128, after p m c = 0 ∨ ∀ A < D, ∀ C < D, G p c A C = 0 ∨ H (atom (tn (pn p + j)) k) A (two c 3 4) (two c 1 2) C ≠ 0
    refine mul_le_mul_right (Inv.le (k := 2) ⟨x, fun f e => ?_⟩) _
    --> f : Site → Fin 2;  e : mv r (sz l + 1) m ≤ Setoid.ker f
    --> ⊢ ∃ A C, Sat f l A ∧ Sat (f ∘ gl W) w C ∧ H (atom (tn (pn p + j)) k) A (if 2 = 2 then top f (sz l + 1) else top (f ∘ gl W) (sz w + 2)) (top (f ∘ gl W) (sz w)) C ≠ 0
    obtain ⟨c, lt, hc, z, e, A, C, s, t, v⟩ := key hm f e
    --> c : ℕ;  lt : c < 128;  hc : ∀ k < 7, bt c k = ↑(f (site (sz l) k));  z : after p m c ≠ 0
    --> e : top (f ∘ gl W) (sz w) = two c 1 2;  A C : ℕ;  s : Sat f l A;  t : Sat (f ∘ gl W) w C
    --> v : G p c A C ≠ 0
    exact ⟨A, C, s, t, by simpa [e, show two c 3 4 = top f (sz l + 1) by simp [two, hc, site, top]] using
      ((b c lt).resolve_left z A s.lt C t.lt).resolve_left v⟩
  --> e : sep p 0 0 1 = 0 ∨ sep p 0 0 2 = 0 ∨ sep p 0 0 3 = 0 ∨ sep p 0 0 4 = 0 ∨ (m = 1 ∨ 4 < m) ∧ (sep p 0 1 3 = 0 ∨ sep p 0 1 4 = 0)
  · have s a b := @same 0 a b
    --> s : ∀ (a b : ℕ), sep p 0 a b = 0 → 0 < 7 ∧ a < 7 ∧ b < 7 → (mv r (sz l + 1) 0) (site (sz l) a) (site (sz l) b)
    rw [show mv r (sz l + 1) 0 = r by simp [mv, tgt, join_eq_self (r.refl' _)]] at s
    --> s : ∀ (a b : ℕ), sep p 0 a b = 0 → 0 < 7 ∧ a < 7 ∧ b < 7 → r (site (sz l) a) (site (sz l) b)
    clear * - e s pre
    rcases e with e | e | e | e | ⟨q, e | e⟩ <;> have := s _ _ e (by omega) <;> simp [site] at this <;> simp [Pre, this] at pre <;> omega
  --> e : sep p m 1 2 = 0 ∨ sep p m 2 3 = 0 ∨ sep p m 3 4 = 0 ∨ sep p m 2 4 = 0 ∨ sep p m 5 6 = 0 ∨ sep p m 5 3 = 0 ∨ sep p m 6 3 = 0 ∨ sep p m 6 4 = 0
  · clear * - e same hm x
    rcases e with e | e | e | e | e | e | e | e <;>
      rw [phi_eq_zero_of_adj (by simp only [site, Nat.reduceLT, Nat.reduceSub, ↓reduceIte]; apply adj_kingE <;> geo) (same e (by omega))] <;> simp

end Uz

end

section -- Uz.Super

/-! A function that satisfies the reverse inequalities bounds the value. So does a geometric mean of two of them. -/
namespace Uz
open Finset Problem Numerics
open scoped ENNReal

structure Super (Ψ : List ℕ → ℕ → List ℕ → ℝ≥0∞) (u : ℕ → ℝ) (K : ℕ) : Prop where
  pop {l p a w} : Fit l p (a :: w) → kind p = 0 →
    ∑ j ∈ range 3, .ofReal (u (pe p (cls w) a)).exp * Ψ l («to» j (pe p (cls w) a)) w ≤ Ψ l p (a :: w)
  gate {l p w} : Fit l p w → kind p = 1 → ∑ j ∈ range (pa p), wt (pn p + j) * Ψ l (tn (pn p + j)) w ≤ 268435456 * Ψ l p w
  node {l p w} : Fit l p w → kind p = 2 → Ψ (pa p :: l) (pn p) w ≤ Ψ l p w
  turn {l p} : Fit l p [] → kind p = 0 → Ψ [] (p0 (cls l)) l ≤ K * Ψ l p []
  pos {w} : Ok w → ¬Edge w 0 → 1 ≤ K ^ sz w * Ψ [] (p0 (cls w)) w
  blank W : Ψ [] (p0 0) (.replicate W 0) ≤ K ^ (W + 1)

variable {Ψ Ψ' : List ℕ → ℕ → List ℕ → ℝ≥0∞} {u u' : ℕ → ℝ} {K : ℕ}

theorem Super.geom (h : Super Ψ u K) (h' : Super Ψ' u' K) {t : ℝ} (t0 : 0 < t) (t1 : 0 < 1 - t) :
    ∃ Ψ, Super Ψ (fun e => (1 - t) * u e + t * u' e) K := by
  obtain ⟨g, self, mul, mono, exp, sum⟩ : ∃ g : ℝ≥0∞ → ℝ≥0∞ → ℝ≥0∞, (∀ a, g a a = a) ∧ (∀ a b c d, g (a * b) (c * d) = g a c * g b d) ∧
      (∀ {a b c d}, a ≤ b → c ≤ d → g a c ≤ g b d) ∧ (∀ a b : ℝ, g (.ofReal a.exp) (.ofReal b.exp) = .ofReal ((1 - t) * a + t * b).exp) ∧
      ∀ {s : Finset ℕ} {a b : ℕ → _}, ∑ j ∈ s, g (a j) (b j) ≤ g (s.sum a) (s.sum b) := by
    refine ⟨fun a b => a ^ (1 - t) * b ^ t, ?_, ?_, ?_, ?_, ?_⟩ <;> intros <;> beta_reduce
    --> a✝ : ℝ≥0∞  ⊢ a✝ ^ (1 - t) * a✝ ^ t = a✝
    · simp [← ENNReal.rpow_add_of_nonneg _ _ t1.le t0.le]
    --> a✝ b✝ c✝ d✝ : ℝ≥0∞
    --> ⊢ (a✝ * b✝) ^ (1 - t) * (c✝ * d✝) ^ t = a✝ ^ (1 - t) * c✝ ^ t * (b✝ ^ (1 - t) * d✝ ^ t)
    · rw [ENNReal.mul_rpow_of_nonneg _ _ t1.le, ENNReal.mul_rpow_of_nonneg _ _ t0.le]; /-> ⊢ a✝ ^ (1 - t) * b✝ ^ (1 - t) * (c✝ ^ t * d✝ ^ t) = a✝ ^ (1 - t) * c✝ ^ t * (b✝ ^ (1 - t) * d✝ ^ t) -/ ring
    --> a✝² b✝ c✝ d✝ : ℝ≥0∞;  a✝¹ : a✝² ≤ b✝;  a✝ : c✝ ≤ d✝  ⊢ a✝² ^ (1 - t) * c✝ ^ t ≤ b✝ ^ (1 - t) * d✝ ^ t
    · gcongr
    --> ⊢ ENNReal.ofReal (Real.exp a✝) ^ (1 - t) * ENNReal.ofReal (Real.exp b✝) ^ t = ENNReal.ofReal (Real.exp ((1 - t) * a✝ + t * b✝))
    · simp [ENNReal.ofReal_rpow_of_pos, Real.exp_pos, ← Real.exp_mul, Real.exp_add, ENNReal.ofReal_mul, Real.exp_nonneg, mul_comm]
    --> s✝ : Finset ℕ;  a✝ b✝ : ℕ → ℝ≥0∞
    --> ⊢ ∑ j ∈ s✝, a✝ j ^ (1 - t) * b✝ j ^ t ≤ s✝.sum a✝ ^ (1 - t) * s✝.sum b✝ ^ t
    · rename_i s a b
      --> s : Finset ℕ;  a b : ℕ → ℝ≥0∞  ⊢ ∑ j ∈ s, a j ^ (1 - t) * b j ^ t ≤ s.sum a ^ (1 - t) * s.sum b ^ t
      simpa [t0.ne', t1.ne'] using ENNReal.inner_le_Lp_mul_Lq s (a · ^ (1 - t)) (b · ^ t) (.inv_inv t1 t0 (by simp))
  --> g : ℝ≥0∞ → ℝ≥0∞ → ℝ≥0∞;  self : ∀ (a : ℝ≥0∞), g a a = a
  --> mul : ∀ (a b c d : ℝ≥0∞), g (a * b) (c * d) = g a c * g b d
  --> mono : ∀ {a b c d : ℝ≥0∞}, a ≤ b → c ≤ d → g a c ≤ g b d
  --> exp : ∀ (a b : ℝ), g (ENNReal.ofReal (Real.exp a)) (ENNReal.ofReal (Real.exp b)) = ENNReal.ofReal (Real.exp ((1 - t) * a + t * b))
  --> sum : ∀ {s : Finset ℕ} {a b : ℕ → ℝ≥0∞}, ∑ j ∈ s, g (a j) (b j) ≤ g (s.sum a) (s.sum b)
  refine ⟨fun l p w => g (Ψ l p w) (Ψ' l p w), fun f k => ?_, fun f k => ?_, fun f k => mono (h.node f k) (h'.node f k),
    fun f k => ?_, fun f k => ?_, fun W => ?_⟩
  --> l✝ w✝ : List ℕ;  f : Fit l✝ p✝ (a✝ :: w✝);  k : kind p✝ = 0
  --> ⊢ ∑ j ∈ range 3, ENNReal.ofReal (Real.exp ((1 - t) * u (pe p✝ (cls w✝) a✝) + t * u' (pe p✝ (cls w✝) a✝))) * g (Ψ l✝ («to» j (pe p✝ (cls w✝) a✝)) w✝) (Ψ' l✝ («to» j (pe p✝ (cls w✝) a✝)) w✝) ≤ g (Ψ l✝ p✝ (a✝ :: w✝)) (Ψ' l✝ p✝ (a✝ :: w✝))
  · simpa only [mul, exp] using sum.trans (mono (h.pop f k) (h'.pop f k))
  --> l✝ w✝ : List ℕ;  f : Fit l✝ p✝ w✝;  k : kind p✝ = 1
  --> ⊢ ∑ j ∈ range (pa p✝), ↑(wt (pn p✝ + j)) * g (Ψ l✝ (tn (pn p✝ + j)) w✝) (Ψ' l✝ (tn (pn p✝ + j)) w✝) ≤ 268435456 * g (Ψ l✝ p✝ w✝) (Ψ' l✝ p✝ w✝)
  · simpa only [mul, self] using sum.trans (mono (h.gate f k) (h'.gate f k))
  --> l✝ : List ℕ;  f : Fit l✝ p✝ [];  k : kind p✝ = 0
  --> ⊢ g (Ψ [] (p0 (cls l✝)) l✝) (Ψ' [] (p0 (cls l✝)) l✝) ≤ ↑K * g (Ψ l✝ p✝ []) (Ψ' l✝ p✝ [])
  · simpa only [mul, self] using mono (h.turn f k) (h'.turn f k)
  --> w✝ : List ℕ;  f : Ok w✝;  k : ¬Edge w✝ 0
  --> ⊢ 1 ≤ ↑K ^ sz w✝ * g (Ψ [] (p0 (cls w✝)) w✝) (Ψ' [] (p0 (cls w✝)) w✝)
  · simpa only [mul, self] using mono (h.pos f k) (h'.pos f k)
  --> W : ℕ  ⊢ g (Ψ [] (p0 0) (List.replicate W 0)) (Ψ' [] (p0 0) (List.replicate W 0)) ≤ ↑K ^ (W + 1)
  · simpa only [self] using mono (h.blank W) (h'.blank W)

variable (F : Facts) (S : Super Ψ (mean nG) K) {W n : ℕ}
include F S

theorem sweep {C} (B : ∀ w, Ok w → W = sz w + 1 → Val W n [] (p0 (cls w)) w ≤ C * Ψ [] (p0 (cls w)) w) (w) :
    ∀ l p, Fit l p w → kind p = 0 → Val W (n + 1) l p w ≤ C * (196608 * K * .ofReal bound.exp ^ sz w) * Ψ l p w := by
  induction w with intro l p h k
  | nil =>
    --> l : List ℕ;  p : ℕ;  h : Fit l p [];  k : kind p = 0
    --> ⊢ Val W (n + 1) l p [] ≤ C * (196608 * ↑K * ENNReal.ofReal (Real.exp bound) ^ sz []) * Ψ l p []
    grw [val_turn F h k (B l h.l), S.turn h k, sz]
    --> ⊢ 3 * (256 * (256 * (C * (↑K * Ψ l p [])))) ≤ C * (196608 * ↑K * ENNReal.ofReal (Real.exp bound) ^ 0) * Ψ l p []
    exact le_of_eq (by ring)
  | cons a w ih =>
    --> a : ℕ
    --> ih : ∀ (l : List ℕ) (p : ℕ), Fit l p w → kind p = 0 → Val W (n + 1) l p w ≤ C * (196608 * ↑K * ENNReal.ofReal (Real.exp bound) ^ sz w) * Ψ l p w
    --> l : List ℕ;  p : ℕ;  h : Fit l p (a :: w);  k : kind p = 0
    --> ⊢ Val W (n + 1) l p (a :: w) ≤ C * (196608 * ↑K * ENNReal.ofReal (Real.exp bound) ^ sz (a :: w)) * Ψ l p (a :: w)
    rw [sz, pow_add, ← mul_assoc (_ * _), ← mul_assoc C]
    --> ⊢ Val W (n + 1) l p (a :: w) ≤ C * (196608 * ↑K * ENNReal.ofReal (Real.exp bound) ^ sz w) * ENNReal.ofReal (Real.exp bound) ^ st a * Ψ l p (a :: w)
    generalize C * (196608 * K * _) = C at ih ⊢
    --> B : ∀ (w : List ℕ), Ok w → W = sz w + 1 → Val W n [] (p0 (cls w)) w ≤ C✝ * Ψ [] (p0 (cls w)) w
    --> ih : ∀ (l : List ℕ) (p : ℕ), Fit l p w → kind p = 0 → Val W (n + 1) l p w ≤ C * Ψ l p w
    --> ⊢ Val W (n + 1) l p (a :: w) ≤ C * ENNReal.ofReal (Real.exp bound) ^ st a * Ψ l p (a :: w)
    have node p : ∀ l, Fit l p w → kind p = 0 ∨ kind p = 2 → Val W (n + 1) l p w ≤ C * Ψ l p w := by
      induction p using Nat.strong_induction_on with | _ p i
      --> i : ∀ m < p, ∀ (l : List ℕ), Fit l m w → kind m = 0 ∨ kind m = 2 → Val W (n + 1) l m w ≤ C * Ψ l m w
      rintro l h (k | k)
      --> h✝ : Fit l✝ p✝ (a :: w);  h : Fit l p w;  k : kind p = 0
      · exact ih l p h k
      --> h✝ : Fit l✝ p✝ (a :: w);  h : Fit l p w;  k : kind p = 2
      obtain ⟨a, b, c⟩ := h.node F k
      --> h✝ : Fit l✝ p✝ (a✝ :: w);  a : Fit (pa p :: l) (pn p) w;  b : pn p < p
      --> c : kind (pn p) + 2 * st (pa p) = 2
      grw [val_node F h k, i _ b _ a (by omega), S.node h k]
    have ⟨g, b⟩ := fact% F 14
    --> g : 0 < gw
    --> b : ∀ p < nP, ∀ c < nC, ∀ a < nL, kind p ≠ 0 ∨ nx c a ≠ pc p ∨ (∀ g < nG + 1, 0 < un g (pe p c a)) ∧ 0 ≤ ↑(st a) * (bound + Real.log (↑gw / 268435456)) + mean nG (pe p c a)
    have gate p (h : Fit l p w) (k : kind p = 1) : Val W (n + 1) l p w ≤ .ofReal (-Real.log (gw / 268435456)).exp * (C * Ψ l p w) := by
      grw [Real.exp_neg, Real.exp_log (by positivity), inv_div, ENNReal.ofReal_div_of_pos (by positivity), ENNReal.div_eq_inv_mul,
        ENNReal.ofReal_natCast, ENNReal.ofReal_ofNat, mul_assoc, ← ENNReal.mul_le_iff_le_inv (by positivity) (by simp), val_gate F h k,
        mul_left_comm, ← S.gate h k, mul_sum]
      --> ⊢ ∑ j ∈ range (pa p), ↑(wt (pn p + j)) * Val W (n + 1) l (tn (pn p + j)) w ≤ ∑ i ∈ range (pa p), C * (↑(wt (pn p + i)) * Ψ l (tn (pn p + i)) w)
      refine sum_le_sum fun j hj => ?_
      --> j : ℕ;  hj : j ∈ range (pa p)
      --> ⊢ ↑(wt (pn p + j)) * Val W (n + 1) l (tn (pn p + j)) w ≤ C * (↑(wt (pn p + j)) * Ψ l (tn (pn p + j)) w)
      obtain ⟨a, b⟩ := h.gate F k (mem_range.1 hj)
      --> h✝ : Fit l p✝ (a✝ :: w);  a : Fit l (tn (pn p + j)) w;  b : kind (tn (pn p + j)) = 2
      grw [node _ _ a (.inr b), mul_left_comm]
    have b := (((b p h.lt _ h.w.2.2.lt a h.w.2.1).neg_resolve_left k).neg_resolve_left h.c.symm).2
    --> b : 0 ≤ ↑(st a) * (bound + Real.log (↑gw / 268435456)) + mean nG (pe p (cls w) a)
    grw [val_pop F h k, ← S.pop h k, mul_sum]
    --> ⊢ (∑ j ∈ range 3, if kind («to» j (pe p (cls w) a)) = st a then Val W (n + 1) l («to» j (pe p (cls w) a)) w else 0) ≤ ∑ i ∈ range 3, … * (ENNReal.ofReal (Real.exp (mean nG (pe p (cls w) a))) * Ψ l («to» i (pe p (cls w) a)) w)
    refine sum_le_sum fun j hj => ?_
    --> j : ℕ;  hj : j ∈ range 3  ⊢ (if … then … else 0) ≤ … * (… * Ψ l («to» j (pe p (cls w) a)) w)
    have f := h.pop F k (mem_range.1 hj)
    --> f : Fit l («to» j (pe p (cls w) a)) w
    split_ifs with q
    swap; /-> q : ¬kind («to» j (pe p (cls w) a)) = st a  ⊢ 0 ≤ C * ENNReal.ofReal (Real.exp bound) ^ st a * (ENNReal.ofReal (Real.exp (mean nG (pe p (cls w) a))) * Ψ l («to» j (pe p (cls w) a)) w) -/ simp
    --> q : kind («to» j (pe p (cls w) a)) = st a
    --> ⊢ Val W (n + 1) l («to» j (pe p (cls w) a)) w ≤ C * ENNReal.ofReal (Real.exp bound) ^ st a * (ENNReal.ofReal (Real.exp (mean nG (pe p (cls w) a))) * Ψ l («to» j (pe p (cls w) a)) w)
    rcases st_cases F h.w.2.1 with e | e <;> simp [e] at b q ⊢
    --> e : st a = 0;  b : 0 ≤ mean nG (pe p (cls w) a);  q : kind («to» j (pe p (cls w) a)) = 0
    --> ⊢ Val W (n + 1) l («to» j (pe p (cls w) a)) w ≤ C * (ENNReal.ofReal (Real.exp (mean nG (pe p (cls w) a))) * Ψ l («to» j (pe p (cls w) a)) w)
    · grw [ih _ _ f q, ← b]; /-> ⊢ C * Ψ l («to» j (pe p (cls w) a)) w ≤ C * (ENNReal.ofReal (Real.exp 0) * Ψ l («to» j (pe p (cls w) a)) w) -/ simp
    --> e : st a = 1;  b : 0 ≤ bound + Real.log (↑gw / 268435456) + mean nG (pe p (cls w) a)
    --> q : kind («to» j (pe p (cls w) a)) = 1  ⊢ … ≤ C * ENNReal.ofReal (Real.exp bound) * …
    · grw [gate _ f q, show -Real.log (gw / 268435456) ≤ bound + mean nG (pe p (cls w) a) by linarith, Real.exp_add, ENNReal.ofReal_mul (by positivity)]
      --> ⊢ ENNReal.ofReal (Real.exp bound) * … * (C * Ψ l («to» j (pe p (cls w) a)) w) ≤ C * ENNReal.ofReal (Real.exp bound) * (ENNReal.ofReal (Real.exp (mean nG (pe p (cls w) a))) * Ψ l («to» j (pe p (cls w) a)) w)
      exact le_of_eq (by ring)

theorem sweeps (W n : ℕ) : ∀ w, Ok w → W + 1 = sz w + 1 → Val (W + 1) n [] (p0 (cls w)) w ≤
    3 * (256 ^ 3) ^ (W + 2) * K ^ W * (196608 * K * .ofReal bound.exp ^ W) ^ n * Ψ [] (p0 (cls w)) w := by
  induction n with (intro w o e; obtain rfl := Nat.succ.inj e; obtain ⟨h, k⟩ := o.start F)
  | zero =>
    --> w : List ℕ;  o : Ok w;  e : sz w + 1 = sz w + 1;  h : Fit [] (p0 (cls w)) w
    --> k : kind (p0 (cls w)) = 0
    --> ⊢ Val (sz w + 1) 0 [] (p0 (cls w)) w ≤ 3 * (256 ^ 3) ^ (sz w + 2) * ↑K ^ sz w * (196608 * ↑K * ENNReal.ofReal (Real.exp bound) ^ sz w) ^ 0 * Ψ [] (p0 (cls w)) w
    by_cases d : Edge w 0
    --> d : Edge w 0
    · exact (val_dead k d).trans (by simp)
    --> d : ¬Edge w 0
    grw [val_top k, pow_zero, mul_one, mul_assoc (_ * _), ← S.pos o d, mul_one]
  | succ n ih =>
    --> w : List ℕ;  o : Ok w
    --> ih : ∀ (w_1 : List ℕ), Ok w_1 → sz w + 1 = sz w_1 + 1 → Val (sz w + 1) n [] (p0 (cls w_1)) w_1 ≤ 3 * (256 ^ 3) ^ (sz w + 2) * ↑K ^ sz w * (196608 * ↑K * ENNReal.ofReal (Real.exp bound) ^ sz w) ^ n * Ψ [] (p0 (cls w_1)) w_1
    --> e : sz w + 1 = sz w + 1;  h : Fit [] (p0 (cls w)) w;  k : kind (p0 (cls w)) = 0
    --> ⊢ Val (sz w + 1) (n + 1) [] (p0 (cls w)) w ≤ 3 * (256 ^ 3) ^ (sz w + 2) * ↑K ^ sz w * (196608 * ↑K * ENNReal.ofReal (Real.exp bound) ^ sz w) ^ (n + 1) * Ψ [] (p0 (cls w)) w
    rw [pow_succ _ n, ← mul_assoc]
    --> ⊢ … ≤ … * … ^ n * (196608 * ↑K * ENNReal.ofReal (Real.exp bound) ^ sz w) * Ψ [] (p0 (cls w)) w
    exact sweep F S ih w _ _ h k

theorem Super.upper (k : 2 ^ 50 ≤ K) : Upper bound := by
  rw [← Real.log_exp bound]
  --> ⊢ Upper (Real.log (Real.exp bound))
  have k : (2 : ℝ) ^ 50 ≤ K := mod_cast k
  refine Ins.upper_reg (C := K ^ 4) (by positivity) (one_le_pow₀ (by linarith)) fun W n => ?_
  --> W n : ℕ  ⊢ ↑(AO.Z (Ins.reg W n 0)) ≤ (↑K ^ 4) ^ (W + 1 + n) * Real.exp bound ^ (n * W)
  obtain ⟨c, s, o, t⟩ := Uz.blank F W
  --> c : cls (List.replicate W 0) = 0;  s : sz (List.replicate W 0) = W;  o : Ok (List.replicate W 0)
  --> t : ∀ (f : Site → Fin 2), Sat f (List.replicate W 0) 0
  have h := val_start F (n := n) (r := ⊥) (W := W + 1) o (by rw [s]) fun f _ => ⟨0, t _⟩
  --> h : ↑(AO.phi (AO.kingE (Ins.reg (W + 1) (n + 1) 0)) ⊥) ≤ 256 * Val (W + 1) n [] (p0 (cls (List.replicate W 0))) (List.replicate W 0)
  have b := sweeps F S W n _ o (by rw [s])
  --> b : Val (W + 1) n [] (p0 (cls (List.replicate W 0))) (List.replicate W 0) ≤ 3 * (256 ^ 3) ^ (W + 2) * ↑K ^ W * (196608 * ↑K * ENNReal.ofReal (Real.exp bound) ^ W) ^ n * Ψ [] (p0 (cls (List.replicate W 0))) (List.replicate W 0)
  rw [c] at h b
  --> h : ↑(AO.phi (AO.kingE (Ins.reg (W + 1) (n + 1) 0)) ⊥) ≤ 256 * Val (W + 1) n [] (p0 0) (List.replicate W 0)
  --> b : Val (W + 1) n [] (p0 0) (List.replicate W 0) ≤ … * Ψ [] (p0 0) (List.replicate W 0)
  have h := h.trans (mul_le_mul_right (b.trans (mul_le_mul_right (S.blank W) _)) _)
  --> h : … ≤ 256 * (3 * (256 ^ 3) ^ (W + 2) * ↑K ^ W * (196608 * ↑K * ENNReal.ofReal (Real.exp bound) ^ W) ^ n * ↑K ^ (W + 1))
  have h := (ENNReal.toReal_mono · h)
  --> h : … ≠ ∞ → (↑(AO.phi (AO.kingE (Ins.reg (W + 1) (n + 1) 0)) ⊥)).toReal ≤ (256 * (3 * (256 ^ 3) ^ (W + 2) * ↑K ^ W * (196608 * ↑K * ENNReal.ofReal (Real.exp bound) ^ W) ^ n * ↑K ^ (W + 1))).toReal
  specialize h (by finiteness)
  --> h : (↑(AO.phi (AO.kingE (Ins.reg (W + 1) (n + 1) 0)) ⊥)).toReal ≤ (256 * (3 * (256 ^ 3) ^ (W + 2) * ↑K ^ W * (196608 * ↑K * ENNReal.ofReal (Real.exp bound) ^ W) ^ n * ↑K ^ (W + 1))).toReal
  simp only [ENNReal.toReal_mul, ENNReal.toReal_pow, ENNReal.toReal_natCast, ENNReal.toReal_ofNat, ENNReal.toReal_ofReal bound.exp_nonneg] at h
  --> h : ↑… ≤ 256 * (3 * (256 ^ 3) ^ (W + 2) * ↑K ^ W * (196608 * ↑K * Real.exp bound ^ W) ^ n * ↑K ^ (W + 1))
  have sub : Ins.reg W n 0 ⊆ Ins.reg (W + 1) (n + 1) 0 := fun p => by geo
  grw [AO.Z_mono sub, AO.Z, h]
  --> ⊢ 256 * (3 * (256 ^ 3) ^ (W + 2) * ↑K ^ W * (196608 * ↑K * Real.exp bound ^ W) ^ n * ↑K ^ (W + 1)) ≤ …
  generalize (K : ℝ) = x at k
  --> x : ℝ;  k : 2 ^ 50 ≤ x
  --> ⊢ 256 * (3 * (256 ^ 3) ^ (W + 2) * x ^ W * (196608 * x * Real.exp bound ^ W) ^ n * x ^ (W + 1)) ≤ (x ^ 4) ^ (W + 1 + n) * Real.exp bound ^ (n * W)
  trans x * (1 * (x ^ W * x) * x ^ W * (x ^ 3 * x * bound.exp ^ W) ^ n * (x * x) ^ (W + 1))
  --> ⊢ … ≤ x * (1 * (x ^ W * x) * x ^ W * (x ^ 3 * x * Real.exp bound ^ W) ^ n * (x * x) ^ (W + 1))
  · rw [pow_add _ W 2, mul_left_comm 3, one_mul]
    --> ⊢ 256 * ((256 ^ 3) ^ W * (3 * (256 ^ 3) ^ 2) * x ^ W * … * x ^ (W + 1)) ≤ x * (x ^ W * x * x ^ W * … * (x * x) ^ (W + 1))
    gcongr <;> nlinarith [sq_nonneg (x - 2 ^ 50), pow_le_pow_left₀ (by simp) k 3]
  --> ⊢ x * (1 * (x ^ W * x) * x ^ W * (x ^ 3 * x * Real.exp bound ^ W) ^ n * (x * x) ^ (W + 1)) ≤ …
  · exact le_of_eq (by ring)

end Uz

end

section -- Uz.Main


/-! A Collatz-Wielandt bound: an automaton reads both words, and `Numerics.Z` joins the runs. -/
namespace Uz
open Finset Numerics
open scoped ENNReal

/-! These undo num/uz/fast.py. -/
theorem dead {p q : Prop} {x a b : ℕ} {_ : Decidable (p ∧ q ∧ x + 1 = 0)} : (if p ∧ q ∧ x + 1 = 0 then a else b) = b := by simp

theorem ballast {x a b : ℕ} : (if x + 1 = 0 then a else b) = b := by simp

theorem guard (j k : ℕ) : j < k ∨ j / 2 < k / 2 ∨ j / 4 < k / 4 ↔ j < k := by omega

macro "chain% " f:ident n:ident : term =>
  let go (l : List ℕ) (c g : Lean.Term → Lean.MacroM Lean.Term) : Lean.MacroM Lean.Term :=
    l.foldrM (fun i t => do let a ← c (Lean.quote i); let b ← g (Lean.quote i); `(if $n ≤ $a then 0 else $b + $t)) (Lean.quote 0)
  go (.range' 0 6 5) pure fun i => go (.range 5) (fun j => `($i + $j)) fun j => `($f ($i + $j))

theorem roll (f : ℕ → ℕ) (n : ℕ) : (if 30 < n then (range n).sum f else chain% f n) = (range n).sum f := by
  refine ite_eq_left_iff.2 fun h => ?_
  --> h : ¬30 < n  ⊢ (if n ≤ 0 then 0 else …) = (range n).sum f
  interval_cases n <;> simp only [↓reduceIte, Nat.reduceAdd, Nat.reduceLeDiff, sum_range_succ, sum_range_zero, Nat.add_assoc, Nat.add_zero, Nat.zero_add]

noncomputable def X (g c b k : ℕ) : ℕ := chk.X (so g c) (zo g c + b * nS g c) k
noncomputable def z (g p b i : ℕ) : ℕ := Z (zo g (pc p) + b * nS g (pc p) + test g p i)
noncomputable def Ψ (g : ℕ) (l : List ℕ) (p : ℕ) (w : List ℕ) : ℝ≥0∞ :=
  ⨅ (U) (_ : Run g l U) (V) (_ : Run g w V), V fun b => U fun i => X g (cls w) b (base g p + i)

variable {U V : Fn} {l w : List ℕ} {g a b r i p d : ℕ}

theorem Run.le (u : Run g l U) (v : Run g w V) : Ψ g l p w ≤ V fun b => U fun i => X g (cls w) b (base g p + i) :=
  iInf₂_le_of_le U u (iInf₂_le V v)

theorem le_Ψ {x} (k : ℕ) (h0 : k ≠ 0) (h : ∀ U, Run g l U → ∀ V, Run g w V → x ≤ k * V fun b => U fun i => X g (cls w) b (base g p + i)) :
    x ≤ k * Ψ g l p w := by
  simpa only [Ψ, ENNReal.mul_iInf_of_ne (a := k) (by simpa) (by simp), le_iInf_iff]

theorem slot_ne (h : slot g p i r d ≠ 0) : r ≠ 0 := (ite_ne_right_iff.1 h).1.2.2.1

theorem slot_le (f : Fit l p w) (h : slot g p i r d ≠ 0) : (row r fun j => X g (cls w) b (d + j)) ≤ X g (cls w) b (base g p + i) := by
  obtain ⟨e1, e2, r0, s⟩ := (ite_ne_right_iff.1 h).1
  --> e1 : ds (so g (pc p) + (base g p + i)) / 16777216 = r
  --> e2 : ds (so g (pc p) + (base g p + i)) % 16777216 = d;  r0 : r ≠ 0
  --> s : ∑ e ∈ range (r % 64), (d + en (r / 64 + e) % 16777216 + 1 - (base g p + i)) = 0
  refine scale ((row_nat ..).trans_le ?_)
  --> ⊢ ↑(∑ e ∈ range (r % 64), en (r / 64 + e) / 16777216 * X g (cls w) b (d + en (r / 64 + e) % 16777216)) ≤ 268435456 * ↑(X g (cls w) b (base g p + i))
  norm_cast
  --> ⊢ ∑ e ∈ range (r % 64), … ≤ 268435456 * X g (cls w) b (base g p + i)
  rw [← f.c, X, chk.X]
  simp only [↓dead, ↓ballast, guard, roll]
  rw [if_neg (by omega), e1, e2]
  --> ⊢ ∑ e ∈ range (r % 64), en (r / 64 + e) / 16777216 * X g (pc p) b (d + en (r / 64 + e) % 16777216) ≤ 268435456 * ((268435455 + ∑ x ∈ range (r % 64), en (r / 64 + x) / 16777216 * if d + en (r / 64 + x) % 16777216 < base g p + i then chk.X (so g (pc p)) (zo g (pc p) + b * nS g (pc p)) (d + en (r / 64 + x) % 16777216) else 0) / 268435456)
  conv_rhs => rw [sum_congr rfl fun e he => congrArg _ (if_pos (Nat.lt_of_succ_le (Nat.le_of_sub_eq_zero (sum_eq_zero_iff.1 s e he))))]
  --> ⊢ … ≤ 268435456 * ((268435455 + ∑ e ∈ range (r % 64), en (r / 64 + e) / 16777216 * chk.X (so g (pc p)) (zo g (pc p) + b * nS g (pc p)) (d + en (r / 64 + e) % 16777216)) / 268435456)
  unfold X
  --> ⊢ … ≤ 268435456 * ((268435455 + ∑ e ∈ range (r % 64), en (r / 64 + e) / 16777216 * chk.X (so g (pc p)) (zo g (pc p) + b * nS g (pc p)) (d + en (r / 64 + e) % 16777216)) / 268435456)
  omega

variable (F : Facts) (G : g < nG + 1)
include F G

theorem Run.tests (u : Run g l U) (h : Fit l p w) (k : kind p = 0) : ∃ V, Run g l V ∧
    Pos V (fun i => i < ns g (cls l) ∧ test g p i < 16777216 ∧ (pc p ≠ 0 ∨ 1 ≤ Z (zo g 0 + test g p i))) ∧
    ∀ b, V (z g p b ·) ≤ U fun i => X g (cls w) b (base g p + i) := by
  have s := h.y ▸ (((fact% F 8) g G p h.lt).neg_resolve_left k).2
  --> s : ∀ i < ns g (cls l), test g p i < 16777216 ∧ (pc p ≠ 0 ∨ 1 ≤ Z (zo g 0 + test g p i)) ∨ slot g p i (rw g (cls l) nL i) (base g p) ≠ 0
  obtain ⟨V, a, v, c⟩ := u.res F G h.l fun i hi => (s i hi).imp_right slot_ne
  --> V : Fn;  a : Run g l V
  --> v : Pos V fun i => i < ns g (cls l) ∧ test g p i < 16777216 ∧ (pc p ≠ 0 ∨ 1 ≤ Z (zo g 0 + test g p i))
  --> c : ∀ (f : ℕ → ℝ≥0∞), (∀ i < ns g (cls l), test g p i < 16777216 ∧ (pc p ≠ 0 ∨ 1 ≤ Z (zo g 0 + test g p i)) ∨ row (rw g (cls l) nL i) f ≤ f i) → V f ≤ U f
  refine ⟨V, a, v, fun b => (v.mono fun i hi => ?_).trans (c _ fun i hi => (s i hi).imp_right (slot_le h))⟩
  --> b i : ℕ;  hi : i < ns g (cls l) ∧ test g p i < 16777216 ∧ (pc p ≠ 0 ∨ 1 ≤ Z (zo g 0 + test g p i))
  --> ⊢ ↑(z g p b i) ≤ ↑(X g (cls w) b (base g p + i))
  rw [← h.c, X, chk.X]
  simp only [↓dead]
  exact Nat.cast_le.2 (ge_of_eq (if_pos hi.2.1))

theorem checked {c} (h : p < nP) (k : kind p = 0) (hc : c < nC) (ha : a ≤ nL) (e : (if a = nL then c else nx c a) = pc p)
    (hb : b < ns g c ∧ «rw» g c a b ≠ 0) (hi : i < ns g (py p)) (t : test g p i < 16777216) :
    (if a = nL then 268435456 * Z (zo g c + b * nS g c + test g p i)
      else un g (pe p c a) * ∑ j ∈ range 3, X g c b (base g («to» j (pe p c a)) + i) : ℕ) ≤ 268435456 * row («rw» g c a b) (z g p · i) := by
  have x := (fact% F 13) g G (nC * b + c) (by have := hb.1.trans_le (((fact% F 11) _ G).2.2.2.2.2.2 c hc).1; /-> this : b < nB  ⊢ nC * b + c < nC * nB -/ nlinarith)
  --> x : ns g ((nC * b + c) % nC) ≤ (nC * b + c) / nC ∨ chk g ((nC * b + c) % nC) ((nC * b + c) / nC) (so g ((nC * b + c) % nC)) (zo g ((nC * b + c) % nC) + (nC * b + c) / nC * nS g ((nC * b + c) % nC)) = 0
  rw [Nat.mul_add_mod, Nat.mod_eq_of_lt hc, Nat.mul_add_div (by omega), Nat.div_eq_of_lt hc, add_zero] at x
  --> x : ns g c ≤ b ∨ chk g c b (so g c) (zo g c + b * nS g c) = 0
  have s {n i} {f : ℕ → ℕ} (e : ∑ i ∈ range n, f i = 0) (h : i < n) := sum_eq_zero_iff.1 e i (mem_range.2 h)
  --> s : ∀ {n i : ℕ} {f : ℕ → ℕ}, ∑ i ∈ range n, f i = 0 → i < n → f i = 0
  have x := s (x.resolve_left hb.1.not_ge) (Nat.lt_succ_of_le ha)
  have x := ite_eq_left_iff.1 x hb.2
  have j := (((fact% F 8) g G p h).neg_resolve_left k).1
  --> j : j0 (pc p) ≤ p ∧ p < j0 (pc p + 1)
  rw [show (if a = L then c else nx c a) = _ from e] at x
  have x := s x (Nat.sub_lt_sub_right j.1 j.2)
  rw [Nat.add_sub_of_le j.1] at x
  rw [row_nat, Nat.cast_le, sum_range_succ, sum_range_succ, sum_range_one]
  --> ⊢ (if a = nL then … else un g (pe p c a) * (X g c b (base g («to» 0 (pe p c a)) + i) + X g c b (base g («to» 1 (pe p c a)) + i) + X g c b (base g («to» 2 (pe p c a)) + i))) ≤ ∑ e ∈ range (rw g c a b % 64), en (rw g c a b / 64 + e) / 16777216 * z g p (en (rw g c a b / 64 + e) % 16777216) i
  have x := s x hi
  simp only [↓dead, ↓ballast, roll] at x
  exact Nat.le_of_sub_eq_zero (ite_eq_right_iff.1 x t)

theorem le_pop {v} (h : Fit l p (a :: w)) (k : kind p = 0) (u : Run g l U) (q : Pos U fun i => i < ns g (py p) ∧ test g p i < 16777216)
    (r : Run g v V) (e : v = a :: w) :
    un g (pe p (cls w) a) * ∑ j ∈ range 3, Ψ g l («to» j (pe p (cls w) a)) w ≤ 268435456 * V fun b => U (z g p b ·) := by
  have comm r : (row r fun b => U (z g p b ·)) = U fun i => row r (z g p · i) := q.lin ..
  induction r with cases e
  | eps x v hx ih =>
    --> x : ℕ → Prop;  v : Run g (a :: w) U✝
    --> hx : ∀ i < ns g (cls (a :: w)), x i ∨ rw g (cls (a :: w)) nL i ≠ 0
    --> ih : a :: w = a :: w → ↑(un g (pe p (cls w) a)) * ∑ j ∈ range 3, Ψ g l («to» j (pe p (cls w) a)) w ≤ 268435456 * U✝ fun b => U fun x => ↑(z g p b x)
    --> ⊢ … ≤ 268435456 * back g (cls (a :: w)) x U✝ fun b => U fun x => ↑(z g p b x)
    refine (ih rfl).trans (mul_le_mul_right ((v.pos F G h.w).mono fun b hb => ?_) _)
    --> b : ℕ;  hb : b < ns g (cls (a :: w))
    --> ⊢ (U fun x => ↑(z g p b x)) ≤ if x b then (fun b => U fun x => ↑(z g p b x)) b else row (rw g (cls (a :: w)) nL b) fun b => U fun x => ↑(z g p b x)
    split_ifs with n
    --> n : x b  ⊢ (U fun x => ↑(z g p b x)) ≤ (fun b => U fun x => ↑(z g p b x)) b
    rfl
    --> n : ¬x b
    --> ⊢ (U fun x => ↑(z g p b x)) ≤ row (rw g (cls (a :: w)) nL b) fun b => U fun x => ↑(z g p b x)
    rw [comm]
    --> ⊢ (U fun x => ↑(z g p b x)) ≤ U fun i => row (rw g (cls (a :: w)) nL b) fun x => ↑(z g p x i)
    exact q.mono fun i hi => scale (by
      --> i : ℕ;  hi : i < ns g (py p) ∧ test g p i < 16777216
      --> ⊢ 268435456 * ↑(z g p b i) ≤ 268435456 * row (rw g (cls (a :: w)) nL b) fun x => ↑(z g p x i)
      simpa [z, h.c] using checked F G h.lt k h.w.lt le_rfl (by simp [h.c]) ⟨hb, (hx b hb).resolve_left n⟩ hi.1 hi.2)
  | cons _ v s =>
    --> v : Run g w U✝
    --> a_ih✝ : w = a :: w → ↑(un g (pe p (cls w) a)) * ∑ j ∈ range 3, Ψ g l («to» j (pe p (cls w) a)) w ≤ 268435456 * U✝ fun b => U fun x => ↑(z g p b x)
    --> s : Pos U✝ fun i => i < ns g (cls w) ∧ rw g (cls w) a i ≠ 0
    --> ⊢ … ≤ 268435456 * (fun f => U✝ fun i => row (rw g (cls w) a i) f) fun b => U fun x => ↑(z g p b x)
    grw [sum_le_sum fun j _ => (u.le v).trans (one_mul _).ge, s.lin, s.mul, s.mul]
    --> ⊢ (U✝ fun i => ↑(un g (pe p (cls w) a)) * ∑ j ∈ range 3, 1 * U fun i_1 => ↑(X g (cls w) i (base g («to» j (pe p (cls w) a)) + i_1))) ≤ U✝ fun i => 268435456 * row (rw g (cls w) a i) fun b => U fun x => ↑(z g p b x)
    refine s.mono fun b hb => ?_
    --> b : ℕ;  hb : b < ns g (cls w) ∧ rw g (cls w) a b ≠ 0
    --> ⊢ (↑(un g (pe p (cls w) a)) * ∑ j ∈ range 3, 1 * U fun i => ↑(X g (cls w) b (base g («to» j (pe p (cls w) a)) + i))) ≤ 268435456 * row (rw g (cls w) a b) fun b => U fun x => ↑(z g p b x)
    rw [comm, q.lin, q.mul, q.mul]
    --> ⊢ (U fun i => ↑(un g (pe p (cls w) a)) * ∑ j ∈ range 3, 1 * …) ≤ U fun i => 268435456 * row (rw g (cls w) a b) fun x => ↑(z g p x i)
    exact q.mono fun i hi => by
      --> i : ℕ;  hi : i < ns g (py p) ∧ test g p i < 16777216
      --> ⊢ ↑(un g (pe p (cls w) a)) * ∑ j ∈ range 3, 1 * ↑(X g (cls w) b (base g («to» j (pe p (cls w) a)) + i)) ≤ 268435456 * row (rw g (cls w) a b) fun x => ↑(z g p x i)
      simpa [h.w.2.1.ne] using checked F G h.lt k h.w.2.2.lt h.w.2.1.le ((if_neg h.w.2.1.ne).trans h.c.symm) hb hi.1 hi.2

theorem super : ∀ᶠ K in .atTop, Super (Ψ g) (fun e => Real.log (un g e / 268435456)) K := by
  filter_upwards [run_blank F G, Filter.eventually_ge_atTop (2 ^ 56), Filter.eventually_ge_atTop ((268435456 ^ nB) ^ nC)] with K B k1 k2
  --> K : ℕ;  B : ∀ (W : ℕ), ∃ V, Run g (List.replicate W 0) V ∧ (V fun x => ↑(z0 g 0 x)) ≤ ↑K ^ (W + 1)
  --> k1 : 2 ^ 56 ≤ K;  k2 : (268435456 ^ nB) ^ nC ≤ K
  have R {w} (o : Ok w) := (((fact% F 11) _ G).2.2.2.2.2.2 _ o.lt).2
  --> R : ∀ {w : List ℕ}, Ok w → test g (p0 (cls w)) 0 < 16777216 ∧ ∀ i < ns g (cls w), 1 ≤ z0 g (cls w) i ∧ z0 g (cls w) i ≤ 2 ^ 56 ∧ (∀ e < rw g (cls w) nL i % 64, en (rw g (cls w) nL i / 64 + e) % 16777216 < i) ∧ ∀ a < nL, ∀ e < rw g (cls w) a i % 64, en (rw g (cls w) a i / 64 + e) % 16777216 < ns g (nx (cls w) a)
  have x0 {w} (o : Ok w) b : X g (cls w) b (base g (p0 (cls w)) + 0) = z0 g (cls w) b := by
    have := (R o).1
    --> this : test g (p0 (cls w)) 0 < 16777216
    rw [X, chk.X, z0]
    simp only [↓dead]
    rw [test, (o.start F).1.c] at this ⊢
    --> this : ds (so g (cls w) + (base g (p0 (cls w)) + 0)) < 16777216  ⊢ (long)
    exact if_pos this
  refine ⟨@fun l p a w h k => ?_, fun h k => le_Ψ 268435456 (by simp) fun U u V v => ?_, @fun l p w h k => ?_,
    fun h k => le_Ψ K (by omega) fun U u V v => ?_, fun o d => ?_, fun W => ?_⟩
  --> l : List ℕ;  p a : ℕ;  w : List ℕ;  h : Fit l p (a :: w);  k : kind p = 0
  --> ⊢ ∑ j ∈ range 3, ENNReal.ofReal (Real.exp (Real.log (↑(un g (pe p (cls w) a)) / 268435456))) * Ψ g l («to» j (pe p (cls w) a)) w ≤ Ψ g l p (a :: w)
  · refine le_iInf₂ fun U u => le_iInf₂ fun V v => ?_
    --> U : Fn;  u : Run g l U;  V : Fn;  v : Run g (a :: w) V
    --> ⊢ … ≤ V fun b => U fun i => ↑(X g (cls (a :: w)) b (base g p + i))
    obtain ⟨A, a1, a2, a3⟩ := u.tests F G h k
    --> A : Fn;  a1 : Run g l A
    --> a2 : Pos A fun i => i < ns g (cls l) ∧ test g p i < 16777216 ∧ (pc p ≠ 0 ∨ 1 ≤ Z (zo g 0 + test g p i))
    --> a3 : ∀ (b : ℕ), (A fun x => ↑(z g p b x)) ≤ U fun i => ↑(X g (cls (a :: w)) b (base g p + i))
    have := ((((fact% F 14).2 p h.lt _ h.w.2.2.lt a h.w.2.1).neg_resolve_left k).neg_resolve_left h.c.symm).1 g G
    --> this : 0 < un g (pe p (cls w) a)
    refine (scale (le_trans ?_ (le_pop F G h k a1 (a2.imp fun i hi => ⟨h.y ▸ hi.1, hi.2.1⟩) v rfl))).trans ((v.pos F G h.w).mono fun b _ => a3 b)
    --> ⊢ 268435456 * … ≤ ↑(un g (pe p (cls w) a)) * ∑ j ∈ range 3, Ψ g l («to» j (pe p (cls w) a)) w
    rw [← mul_sum, ← mul_assoc, Real.exp_log (by positivity)]
    --> ⊢ 268435456 * ENNReal.ofReal … * ∑ i ∈ range 3, Ψ g l («to» i (pe p (cls w) a)) w ≤ …
    simp [ENNReal.ofReal_div_of_pos, ENNReal.mul_div_cancel]
  --> l✝ w✝ : List ℕ;  h : Fit l✝ p✝ w✝;  k : kind p✝ = 1;  U : Fn;  u : Run g l✝ U;  V : Fn
  --> v : Run g w✝ V
  --> ⊢ ∑ j ∈ range (pa p✝), ↑(wt (pn p✝ + j)) * Ψ g l✝ (tn (pn p✝ + j)) w✝ ≤ ↑268435456 * V fun b => U fun i => ↑(X g (cls w✝) b (base g p✝ + i))
  · have p := u.pos F G h.l
    --> p : Pos U fun x => x < ns g (cls l✝)
    have q := v.pos F G h.w
    --> q : Pos V fun x => x < ns g (cls w✝)
    grw [sum_le_sum fun j _ => mul_le_mul_right (u.le v) _, q.lin, q.mul]
    --> ⊢ (V fun i => ∑ j ∈ range (pa p✝), ↑(wt (pn p✝ + j)) * U fun i_1 => ↑(X g (cls w✝) i (base g (tn (pn p✝ + j)) + i_1))) ≤ V fun i => ↑268435456 * U fun i_1 => ↑(X g (cls w✝) i (base g p✝ + i_1))
    refine q.mono fun b _ => ?_
    --> b : ℕ;  x✝ : b < ns g (cls w✝)
    --> ⊢ (∑ j ∈ range (pa p✝), ↑(wt (pn p✝ + j)) * U fun i => ↑(X g (cls w✝) b (base g (tn (pn p✝ + j)) + i))) ≤ ↑268435456 * U fun i => ↑(X g (cls w✝) b (base g p✝ + i))
    rw [p.lin, p.mul]
    --> ⊢ (U fun i => ∑ j ∈ range (pa p✝), ↑(wt (pn p✝ + j)) * …) ≤ U fun i => ↑268435456 * ↑(X g (cls w✝) b (base g p✝ + i))
    refine p.mono fun i hi => ?_
    --> i : ℕ;  hi : i < ns g (cls l✝)
    --> ⊢ ∑ j ∈ range (pa p✝), ↑(wt (pn p✝ + j)) * ↑(X g (cls w✝) b (base g (tn (pn p✝ + j)) + i)) ≤ ↑268435456 * ↑(X g (cls w✝) b (base g p✝ + i))
    obtain ⟨s, n, e⟩ := ((fact% F 9) g G _ h.lt).neg_resolve_left k i (h.y ▸ hi)
    --> s : slot g p✝ i (test g p✝ i / 16777216) i ≠ 0;  n : test g p✝ i / 16777216 % 64 = pa p✝
    --> e : ∀ j < pa p✝, en (test g p✝ i / 16777216 / 64 + j) / 16777216 = wt (pn p✝ + j) ∧ en (test g p✝ i / 16777216 / 64 + j) % 16777216 = base g (tn (pn p✝ + j))
    grw [← slot_le h s, Nat.cast_ofNat, row_nat, n, Nat.cast_sum]
    --> ⊢ … ≤ ∑ x ∈ range (pa p✝), ↑(en (test g p✝ i / 16777216 / 64 + x) / 16777216 * X g (cls w✝) b (i + en (test g p✝ i / 16777216 / 64 + x) % 16777216))
    exact sum_le_sum fun j hj => by simp [e j (mem_range.1 hj), add_comm i]
  --> l : List ℕ;  p : ℕ;  w : List ℕ;  h : Fit l p w;  k : kind p = 2
  --> ⊢ Ψ g (pa p :: l) (pn p) w ≤ Ψ g l p w
  · refine le_iInf₂ fun U u => le_iInf₂ fun V v => ?_
    --> U : Fn;  u : Run g l U;  V : Fn;  v : Run g w V
    --> ⊢ Ψ g (pa p :: l) (pn p) w ≤ V fun b => U fun i => ↑(X g (cls w) b (base g p + i))
    have s := h.y ▸ ((fact% F 10) g G p h.lt).neg_resolve_left k
    --> s : ∀ i < ns g (cls l), slot g p i (rw g (cls l) (pa p) i) (base g (pn p)) ≠ 0 ∨ slot g p i (rw g (cls l) nL i) (base g p) ≠ 0
    obtain ⟨A, a1, a2, a3⟩ := u.res F G h.l fun i hi => (s i hi).imp_right slot_ne
    --> A : Fn;  a1 : Run g l A
    --> a2 : Pos A fun i => i < ns g (cls l) ∧ slot g p i (rw g (cls l) (pa p) i) (base g (pn p)) ≠ 0
    --> a3 : ∀ (f : ℕ → ℝ≥0∞), (∀ i < ns g (cls l), slot g p i (rw g (cls l) (pa p) i) (base g (pn p)) ≠ 0 ∨ row (rw g (cls l) nL i) f ≤ f i) → A f ≤ U f
    exact ((a1.cons _ (a2.imp fun i => And.imp_right slot_ne)).le v).trans ((v.pos F G h.w).mono fun b _ =>
      (a2.mono fun i hi => slot_le h hi.2).trans (a3 _ fun i hi => (s i hi).imp_right (slot_le h)))
  --> l✝ : List ℕ;  h : Fit l✝ p✝ [];  k : kind p✝ = 0;  U : Fn;  u : Run g l✝ U;  V : Fn;  v : Run g [] V
  --> ⊢ Ψ g [] (p0 (cls l✝)) l✝ ≤ ↑K * V fun b => U fun i => ↑(X g (cls []) b (base g p✝ + i))
  · obtain ⟨A, a1, a2, a3⟩ := u.tests F G h k
    --> A : Fn;  a1 : Run g l✝ A
    --> a2 : Pos A fun i => i < ns g (cls l✝) ∧ test g p✝ i < 16777216 ∧ (pc p✝ ≠ 0 ∨ 1 ≤ Z (zo g 0 + test g p✝ i))
    --> a3 : ∀ (b : ℕ), (A fun x => ↑(z g p✝ b x)) ≤ U fun i => ↑(X g (cls []) b (base g p✝ + i))
    grw [Run.nil.le a1, v.empty F G rfl]
    --> ⊢ (A fun b => (fun i => ↑(X g (cls l✝) b (base g (p0 (cls l✝)) + i))) 0) ≤ ↑K * (fun x => x 0) …
    refine le_trans ?_ (mul_le_mul_right (a3 0) _)
    --> ⊢ (A fun b => (fun i => ↑(X g (cls l✝) b (base g (p0 (cls l✝)) + i))) 0) ≤ ↑K * A fun x => ↑(z g p✝ 0 x)
    rw [a2.mul]
    --> ⊢ (A fun b => (fun i => ↑(X g (cls l✝) b (base g (p0 (cls l✝)) + i))) 0) ≤ A fun i => ↑K * ↑(z g p✝ 0 i)
    refine a2.mono fun i hi => ?_
    --> i : ℕ;  hi : i < ns g (cls l✝) ∧ test g p✝ i < 16777216 ∧ (pc p✝ ≠ 0 ∨ 1 ≤ Z (zo g 0 + test g p✝ i))
    --> ⊢ (fun i_1 => ↑(X g (cls l✝) i (base g (p0 (cls l✝)) + i_1))) 0 ≤ ↑K * ↑(z g p✝ 0 i)
    beta_reduce
    --> ⊢ ↑(X g (cls l✝) i (base g (p0 (cls l✝)) + 0)) ≤ ↑K * ↑(z g p✝ 0 i)
    grw [x0 h.l, ((R h.l).2 i hi.1).2.1, k1, z, h.c, cls, zero_mul, add_zero, ← hi.2.2.neg_resolve_left h.c]
    --> ⊢ ↑K ≤ ↑K * ↑1
    simp
  --> w✝ : List ℕ;  o : Ok w✝;  d : ¬Edge w✝ 0  ⊢ 1 ≤ ↑K ^ sz w✝ * Ψ g [] (p0 (cls w✝)) w✝
  · rw [← Nat.cast_pow]
    --> ⊢ 1 ≤ ↑(K ^ sz w✝) * Ψ g [] (p0 (cls w✝)) w✝
    refine le_Ψ _ (by positivity) fun U u V v => ?_
    --> U : Fn;  u : Run g [] U;  V : Fn;  v : Run g w✝ V
    --> ⊢ 1 ≤ ↑(K ^ sz w✝) * V fun b => U fun i => ↑(X g (cls w✝) b (base g (p0 (cls w✝)) + i))
    obtain ⟨y, -, -, -, e⟩ := v.path F G o d
    --> y : ℕ;  e : (268435456⁻¹ ^ nB) ^ w✝.length ≤ V (own g y)
    refine le_trans ?_ (mul_le_mul_right (e.trans ((v.pos F G o).mono fun i hi => le_trans (b := 1) ?_ ?_)) _)
    --> ⊢ 1 ≤ ↑(K ^ sz w✝) * (268435456⁻¹ ^ nB) ^ w✝.length
    · grw [← k2, ← pow_mul, ← Nat.le_of_add_right_le (o.length F)]
      --> ⊢ 1 ≤ ↑((268435456 ^ nB) ^ w✝.length) * (268435456⁻¹ ^ nB) ^ w✝.length
      · simp [← mul_pow, ENNReal.mul_inv_cancel]
      --> ⊢ 1 ≤ 268435456 ^ nB
      · exact Nat.one_le_pow' ..
    --> i : ℕ;  hi : i < ns g (cls w✝)  ⊢ own g y i ≤ 1
    · exact ite_le_one (pow_le_one₀ (by simp) (by simp)) zero_le_one
    --> i : ℕ;  hi : i < ns g (cls w✝)  ⊢ 1 ≤ U fun i_1 => ↑(X g (cls w✝) i (base g (p0 (cls w✝)) + i_1))
    · simpa only [u.empty F G rfl, x0 o, Nat.one_le_cast] using ((R o).2 i hi).1
  --> W : ℕ  ⊢ Ψ g [] (p0 0) (List.replicate W 0) ≤ ↑K ^ (W + 1)
  · obtain ⟨V, v, e⟩ := B W
    --> V : Fn;  v : Run g (List.replicate W 0) V;  e : (V fun x => ↑(z0 g 0 x)) ≤ ↑K ^ (W + 1)
    obtain ⟨c, -, o, -⟩ := blank F W
    --> c : cls (List.replicate W 0) = 0;  o : Ok (List.replicate W 0)
    have x := x0 o
    --> x : ∀ (b : ℕ), X g (cls (List.replicate W 0)) b (base g (p0 (cls (List.replicate W 0))) + 0) = z0 g (cls (List.replicate W 0)) b
    rw [c] at x
    --> x : ∀ (b : ℕ), X g 0 b (base g (p0 0) + 0) = z0 g 0 b
    exact (Run.nil.le v).trans (by simpa only [c, x])

theorem means : ∀ᶠ K in .atTop, ∃ Ψ, Super Ψ (mean g) K := by
  induction g with
  --> G : 0 < nG + 1  ⊢ ∀ᶠ (K : ℕ) in Filter.atTop, ∃ Ψ, Super Ψ (mean 0) K
  | zero => exact (super F G).mono fun K h => ⟨_, funext (mean.eq_1 0) ▸ h⟩
  | succ g ih =>
    --> ih : g < nG + 1 → ∀ᶠ (K : ℕ) in Filter.atTop, ∃ Ψ, Super Ψ (mean g) K;  G : g + 1 < nG + 1
    --> ⊢ ∀ᶠ (K : ℕ) in Filter.atTop, ∃ Ψ, Super Ψ (mean (g + 1)) K
    filter_upwards [ih (by omega), super F G] with K ⟨Ψ, a⟩ b
    --> K : ℕ;  Ψ : List ℕ → ℕ → List ℕ → ℝ≥0∞;  a : Super Ψ (mean g) K
    --> b : Super (Uz.Ψ (g + 1)) (fun e => Real.log (↑(un (g + 1) e) / 268435456)) K
    have ⟨c, d, _⟩ := ((fact% F 11) _ G).2.2.2
    --> c : 0 < mix (g + 1);  d : mix (g + 1) < 268435456
    --> right✝ : (∀ i < ns (g + 1) 0, rw (g + 1) 0 0 i ≠ 0 ∨ rw (g + 1) 0 nL i ≠ 0) ∧ ∀ c < nC, ns (g + 1) c ≤ nB ∧ test (g + 1) (p0 c) 0 < 16777216 ∧ ∀ i < ns (g + 1) c, 1 ≤ z0 (g + 1) c i ∧ z0 (g + 1) c i ≤ 2 ^ 56 ∧ (∀ e < rw (g + 1) c nL i % 64, en (rw (g + 1) c nL i / 64 + e) % 16777216 < i) ∧ ∀ a < nL, ∀ e < rw (g + 1) c a i % 64, en (rw (g + 1) c a i / 64 + e) % 16777216 < ns (g + 1) (nx c a)
    rw [funext (mean.eq_1 _)]
    --> ⊢ ∃ Ψ, Super Ψ (fun x => if g + 1 = 0 then Real.log (↑(un (g + 1) x) / 268435456) else (1 - ↑(mix (g + 1)) / 268435456) * mean (g + 1 - 1) x + ↑(mix (g + 1)) / 268435456 * Real.log (↑(un (g + 1) x) / 268435456)) K
    exact a.geom b (by positivity) (sub_pos.2 ((div_lt_one (by simp)).2 (mod_cast d)))

omit G in
theorem upper : Upper bound :=
  have ⟨_, ⟨_, s⟩, k⟩ := ((means F nG.lt_succ_self).and (Filter.eventually_ge_atTop (2 ^ 50))).exists
  s.upper F k

end Uz

theorem main : Facts → Upper (1.747595997341) := Uz.upper

end
```
